# 12 electrons in a trap: bounds proved in Lean

## Problem

I want rigorous lower and upper bounds on the lowest energy of an artificial atom, 12 electrons in a three-dimensional harmonic trap with no nucleus, in hartree. The trap is centred on the origin, and its frequencies along x, y and z are 0.023, 0.023 and 0.023 in atomic units. The electrons are nonrelativistic and repel by Coulomb's law. The energy is the lowest over all spin states.

## Result

The exact value is between 3.9574100 and 4.1130811. The bounds differ by 3.8% of the upper one.

## The claim in Lean 4

```lean
import Mathlib

open MeasureTheory

abbrev Space := EuclideanSpace ℝ (Fin 3)

/-- `N` quantum particles: their masses, their potential energy, and a condition on their wave function. -/
structure Particles (N : ℕ) where
  mass : Fin N → ℝ
  potential : (Fin N → Space) → ℝ
  Allowed : ((Fin N → Space) → ℝ) → Prop

def Particles.IsState {N : ℕ} (S : Particles N) (ψ : (Fin N → Space) → ℝ) : Prop :=
  ContDiff ℝ (⊤ : ℕ∞) ψ ∧ HasCompactSupport ψ ∧ S.Allowed ψ ∧ ∫ x, ψ x ^ 2 = 1

noncomputable def kinetic {N : ℕ} (mass : Fin N → ℝ) (ψ : (Fin N → Space) → ℝ)
    (x : Fin N → Space) : ℝ :=
  ∑ i, ∑ k, fderiv ℝ ψ x (Pi.single i (EuclideanSpace.single k 1)) ^ 2 / (2 * mass i)

noncomputable def Particles.energy {N : ℕ} (S : Particles N) (ψ : (Fin N → Space) → ℝ) : ℝ :=
  ∫ x, (kinetic S.mass ψ x + S.potential x * ψ x ^ 2)

noncomputable def Particles.groundEnergy {N : ℕ} (S : Particles N) : ℝ :=
  sInf (S.energy '' {ψ | S.IsState ψ})

/-- The Pauli principle for electrons, of which the first `up` have spin up and the rest spin down. -/
def Pauli {N : ℕ} (up : ℕ) (ψ : (Fin N → Space) → ℝ) : Prop :=
  ∀ i j : Fin N, i ≠ j → (i.val < up ↔ j.val < up) → ∀ x, ψ (x ∘ Equiv.swap i j) = -ψ x

/-- The Coulomb energy of electrons at `x`, among nuclei given as (charge, position). -/
noncomputable def coulomb {N : ℕ} (nuclei : List (ℝ × Space)) (x : Fin N → Space) : ℝ :=
  ∑ i, ((∑ j ∈ Finset.Iio i, 1 / ‖x i - x j‖) - (nuclei.map fun n => n.1 / ‖x i - n.2‖).sum)

/-- The Coulomb repulsion of the nuclei, with each pair counted once. -/
noncomputable def nuclearRepulsion : List (ℝ × Space) → ℝ
  | [] => 0
  | n :: rest => (rest.map fun m => n.1 * m.1 / ‖n.2 - m.2‖).sum + nuclearRepulsion rest

/-- `N` electrons, `up` of them with spin up, among fixed nuclei. -/
noncomputable def molecule (N up : ℕ) (nuclei : List (ℝ × Space)) : Particles N where
  mass _ := 1
  potential x := coulomb nuclei x + nuclearRepulsion nuclei
  Allowed := Pauli up

/-- The same particles, with a further condition on their wave function. -/
def Particles.restrict {N : ℕ} (S : Particles N) (P : ((Fin N → Space) → ℝ) → Prop) : Particles N :=
  { S with Allowed := fun ψ => S.Allowed ψ ∧ P ψ }

/-- The same particles, with `V` added to their potential energy. -/
def Particles.perturb {N : ℕ} (S : Particles N) (V : (Fin N → Space) → ℝ) : Particles N :=
  { S with potential := fun x => S.potential x + V x }

/-- The energy levels, by the min-max principle. They are counted from 0, with multiplicity. -/
noncomputable def Particles.level {N : ℕ} (S : Particles N) (k : ℕ) : ℝ :=
  sInf {E | ∃ ψ : Fin (k + 1) → (Fin N → Space) → ℝ, ∀ c : Fin (k + 1) → ℝ, ∑ a, c a ^ 2 = 1 →
    S.IsState (∑ a, c a • ψ a) ∧ S.energy (∑ a, c a • ψ a) ≤ E}

noncomputable def mean {N : ℕ} (f ψ : (Fin N → Space) → ℝ) : ℝ :=
  ∫ x, f x * ψ x ^ 2

/-- The value of `A` in the ground state, or its least value if there are several: the lower limit of
`A ψ` as the energy of `ψ` tends to the lowest. -/
noncomputable def Particles.groundValue {N : ℕ} (S : Particles N) (A : ((Fin N → Space) → ℝ) → ℝ) : ℝ :=
  sSup {a | ∃ ε > 0, ∀ ψ, S.IsState ψ → S.energy ψ ≤ S.groundEnergy + ε → a ≤ A ψ}

/-- The energy of electrons at `x` in a harmonic trap with frequencies `ω` along the three axes. -/
noncomputable def trap {N : ℕ} (ω : Fin 3 → ℝ) (x : Fin N → Space) : ℝ :=
  ∑ i, ∑ k, (ω k * x i k) ^ 2 / 2

noncomputable def quantity : ℝ :=
  ((molecule 12 6 []).perturb (trap ![0.023, 0.023, 0.023])).groundEnergy

def Claim (bound : ℝ) : Prop :=
  bound ≤ quantity
```

## Numerical facts

These assertions were checked in ball arithmetic. The proof assumes them, as the proposition `Facts` about exact real numbers, with their definitions in the namespace `Numerics`. A body of `...` stands for an array in the certificate.

```python
# Left out here: 96 repetitive lines, which define qm_cell, qm_below_gaussian, qm_below_shell, qm_below_soft, qm_below_power, qm_below_poles, qm_gauss_derivative, qm_gauss_coefficient, qm_boys_down, qm_hermite_coulomb, qm_expansion, qm_product and more.

# The kernel K(r) = sum_p po_k(p) exp(-r^2 / po_w(p)), and background clouds of charge po_q and width po_v.
po_P = 10
po_Q = 12
def po_k(p: Nat) -> Real: ...
def po_w(p: Nat) -> Real: ...
def po_q(i: Nat) -> Real: ...
def po_v(i: Nat) -> Real: ...
# The share of the kinetic energy that goes to density waves, and the strength of their field.
def po_t(i: Nat) -> Real: ...
po_tau = po_t(0)
po_al = po_t(1)
assert all(0 <= po_k(p) and 0 < po_w(p) for p in range(po_P))
assert all(0 < po_v(i) for i in range(po_Q))
assert 0 < po_tau and po_tau < 1 and 0 <= po_al and po_al**2 * (24 * sum(po_k(p) / po_w(p) for p in range(po_P))) <= po_tau

# The amplitude of component p for clouds of total width w.
def po_amp(p: Nat, w: Real) -> Real:
    return po_k(p) * (sqrt(po_w(p)) ** 3 / sqrt(po_w(p) + w) ** 3)

po_C = 6 * sum(po_k(p) for p in range(po_P)) + sum(
    po_q(i) * sum(po_amp(p, po_v(i) + po_v(j)) for p in range(po_P)) * po_q(j)
    for i in range(po_Q) for j in range(po_Q)) / 2

# The one-body potential A x^2 + sum_j c_j exp(-s_j x^2), for j < ob_J.
ob_J = 10
ob_L = 14
ob_n = 7
ob_N = 343
ob_cells = 164
ob_deg = 5

def ob_par(i: Nat) -> Real: ...
def ob_c(j: Nat) -> Real: ...
def ob_s(j: Nat) -> Real: ...
# q(x) = sum_t ob_k(t) exp(-ob_b(t) x^2), for t < ob_L + 1, with ob_b(0) = 0.
def ob_k(t: Nat) -> Real: ...
def ob_br(t: Nat) -> Real: ...
def ob_b(t: Nat) -> Real:
    return 0 if t == 0 else ob_br(t)
def ob_S(i: Nat, j: Nat) -> Real: ...
def ob_g(i: Nat) -> Real: ...

ob_A = ob_par(0)
ob_a = ob_par(1)
ob_mu = ob_par(2)
ob_e = ob_par(3)
ob_B = ob_A - ob_a**2 / 2
ob_top = ob_a * (ob_n + 3 / 2) - ob_mu

assert 0 < ob_a and 0 <= ob_B and ob_e <= ob_top
assert all(0 <= ob_s(j) for j in range(ob_J))
assert all(0 <= ob_b(t) for t in range(ob_L + 1))
assert ob_g(0) == 0 and ob_g(ob_cells) == 0

# A lower bound for c x^2.
def ob_below_sq(c: Real, n: Nat, r: Real, R: Real, k: Nat) -> Real:
    d = c * r**2 if k == 0 else c if k == 1 else 0
    return qm_cell(n, r, R, k, d, d)

def ob_P(r: Real, R: Real, k: Nat) -> Real:
    return ob_below_sq(ob_B * ob_k(0), ob_deg, r, R, k) + sum(
        qm_below_shell(ob_B * ob_k(t + 1), ob_br(t + 1), ob_deg, r, R, k) for t in range(ob_L)) + sum(
        qm_below_gaussian(ob_mu * ob_k(t), ob_b(t), ob_deg, r, R, k) + sum(
            qm_below_gaussian(ob_c(j) * ob_k(t), ob_s(j) + ob_b(t), ob_deg, r, R, k) for j in range(ob_J))
        for t in range(ob_L + 1))

def ob_below_const(c: Real, n: Nat, r: Real, R: Real, k: Nat) -> Real:
    d = c if k == 0 else 0
    return qm_cell(n, r, R, k, d, d)

def ob_Q(r: Real, R: Real, k: Nat) -> Real:
    return ob_below_const(ob_k(0), ob_deg, r, R, k) + sum(
        qm_below_gaussian(ob_k(t + 1), ob_br(t + 1), ob_deg, r, R, k) for t in range(ob_L))

assert 0 <= ob_k(0) and all(0 < ob_br(t + 1) for t in range(ob_L))
assert all(1 <= ob_P(ob_g(i), ob_g(i + 1), 0) + sum(min(0, ob_P(ob_g(i), ob_g(i + 1), k + 1)) for k in range(ob_deg))
    for i in range(ob_cells))
assert all(0.001 <= ob_Q(ob_g(i), ob_g(i + 1), 0) + sum(min(0, ob_Q(ob_g(i), ob_g(i + 1), k + 1)) for k in range(ob_deg))
    for i in range(ob_cells))

# Integrals of oscillator modes with Gaussians.
@table(ob_L + 1, ob_n, ob_n)
def ob_I(t: Nat, a: Nat, b: Nat) -> Real:
    return sum(sum(qm_oscillator(ob_a, a, i) * qm_oscillator(ob_a, b, j)
        * qm_overlap((ob_a + ob_b(t)) / 2, 0, i, (ob_a + ob_b(t)) / 2, 0, j) for j in range(b + 1)) for i in range(a + 1))

def ob_d(i: Nat, k: Nat) -> Nat:
    return i // ob_n // ob_n if k == 0 else (i // ob_n % ob_n if k == 1 else i % ob_n)

@table(ob_N, ob_N)
def ob_G(i: Nat, j: Nat) -> Real:
    return sum(ob_k(t) * (ob_I(t, ob_d(i, 0), ob_d(j, 0)) * ob_I(t, ob_d(i, 1), ob_d(j, 1)) * ob_I(t, ob_d(i, 2), ob_d(j, 2)))
        for t in range(ob_L + 1))

@table(ob_N, ob_N)
def ob_T(i: Nat, j: Nat) -> Real:
    return sum(ob_S(i, l) * ob_G(l, j) for l in range(ob_N))

# The orbitals of the many-body problem are functions mb_i(a), for a < mb_n, and mb_p is the inverse.
mb_n = 35
mb_nn = 1225
def mb_i(a: Nat) -> Nat: ...
def mb_p(i: Nat) -> Nat: ...
def mb_M(a: Nat, b: Nat) -> Real: ...
assert all(mb_i(a) < ob_N and mb_p(mb_i(a)) == a for a in range(mb_n))
assert all(mb_n <= mb_p(i) or mb_i(mb_p(i)) == i for i in range(ob_N))

def ob_M(i: Nat, j: Nat) -> Real:
    return (mb_M(mb_p(i), mb_p(j)) if mb_p(j) < mb_n else 0) if mb_p(i) < mb_n else 0

assert psd(ob_N, lambda i, j: (ob_top - ob_e - ob_a * real(ob_n - ob_d(i, 0) - ob_d(i, 1) - ob_d(i, 2)) if i == j else 0)
    + 2 * ob_S(i, j) - sum(ob_T(i, l) * ob_S(j, l) for l in range(ob_N)) + ob_M(i, j))


# The pair potential w(r) = sum_l pw_w(l) exp(-pw_s(l) r^2), and q(r) = sum_t pw_k(t) exp(-pw_b(t) r^2).
pw_J = 10
pw_L = 12
pw_cells = 119
pw_deg = 6
def pw_w(l: Nat) -> Real: ...
def pw_s(l: Nat) -> Real: ...
def pw_k(t: Nat) -> Real: ...
def pw_br(t: Nat) -> Real: ...
def pw_g(i: Nat) -> Real: ...
def pw_par(i: Nat) -> Real: ...
pw_lam = pw_par(0)
def pw_b(t: Nat) -> Real:
    return 0 if t == 0 else pw_br(t)
assert 0 < pw_lam and all(0 < pw_s(l) for l in range(pw_J)) and all(0 < pw_br(t + 1) for t in range(pw_L))
assert all(0 <= pw_b(t) for t in range(pw_L + 1))
assert pw_g(0) == 0 and pw_g(pw_cells) == 0

def pw_P(r: Real, R: Real, k: Nat) -> Real:
    return ob_below_const(pw_lam * pw_k(0), pw_deg, r, R, k) + sum(
        qm_below_gaussian(pw_lam * pw_k(t + 1), pw_br(t + 1), pw_deg, r, R, k) for t in range(pw_L)) + sum(
        sum(qm_below_gaussian(pw_w(l) * pw_k(t), pw_s(l) + pw_b(t), pw_deg, r, R, k) for l in range(pw_J))
        for t in range(pw_L + 1))
def pw_Q(r: Real, R: Real, k: Nat) -> Real:
    return ob_below_const(pw_k(0), pw_deg, r, R, k) + sum(
        qm_below_gaussian(pw_k(t + 1), pw_br(t + 1), pw_deg, r, R, k) for t in range(pw_L))
assert all(1 <= pw_P(pw_g(i), pw_g(i + 1), 0) + sum(min(0, pw_P(pw_g(i), pw_g(i + 1), k + 1)) for k in range(pw_deg))
    for i in range(pw_cells))
assert all(0.001 <= pw_Q(pw_g(i), pw_g(i + 1), 0) + sum(min(0, pw_Q(pw_g(i), pw_g(i + 1), k + 1)) for k in range(pw_deg))
    for i in range(pw_cells))

# The integral of x^i exp(-p x^2).
def pw_m(i: Nat, p: Real) -> Real:
    return qm_overlap(p / 2, 0, i, p / 2, 0, 0)

# The integral of x^i y^j exp(-a x^2 - a y^2 - b (x - y)^2).
def pw_xy(a: Real, b: Real, i: Nat, j: Nat) -> Real:
    return sum(choose(j, n) * (b / (a + b)) ** (j - n) * pw_m(n, a + b) * pw_m(i + (j - n), a + a * b / (a + b))
        for n in range(j + 1))

@table(pw_L + 1, 9, 9)
def pw_xyt(t: Nat, i: Nat, j: Nat) -> Real:
    return pw_xy(ob_a, pw_b(t), i, j)

pw_dim = 5
# Two-electron integrals on a line. Electron 1 is in the modes a and c, and electron 2 in b and d.
@table(pw_L + 1, pw_dim, pw_dim, pw_dim, pw_dim)
def pw_I(t: Nat, a: Nat, b: Nat, c: Nat, d: Nat) -> Real:
    return sum(sum(sum(sum(qm_oscillator(ob_a, a, i) * qm_oscillator(ob_a, c, k) * qm_oscillator(ob_a, b, j)
        * qm_oscillator(ob_a, d, l) * pw_xyt(t, i + k, j + l) for l in range(d + 1)) for j in range(b + 1))
        for k in range(c + 1)) for i in range(a + 1))

def pw_d(a: Nat, k: Nat) -> Nat:
    return ob_d(mb_i(a), k)

@table(mb_nn, mb_nn)
def pw_G(p: Nat, q: Nat) -> Real:
    return sum(pw_k(t)
        * (pw_I(t, pw_d(p // mb_n, 0), pw_d(p % mb_n, 0), pw_d(q // mb_n, 0), pw_d(q % mb_n, 0))
        * pw_I(t, pw_d(p // mb_n, 1), pw_d(p % mb_n, 1), pw_d(q // mb_n, 1), pw_d(q % mb_n, 1))
        * pw_I(t, pw_d(p // mb_n, 2), pw_d(p % mb_n, 2), pw_d(q // mb_n, 2), pw_d(q % mb_n, 2))) for t in range(pw_L + 1))

def pw_X(p: Nat, q: Nat) -> Real: ...
@table(mb_nn, mb_nn)
def pw_T(p: Nat, q: Nat) -> Real:
    return sum(pw_X(p, l) * pw_G(l, q) for l in range(mb_nn))
@table(mb_nn, mb_nn)
def pw_M(p: Nat, q: Nat) -> Real:
    return 2 * pw_X(p, q) - sum(pw_T(p, l) * pw_X(q, l) for l in range(mb_nn))

# The certificate.
def mb_Y(i: Nat, j: Nat) -> Real: ...
def mb_T(a: Nat, b: Nat) -> Real: ...
def mb_Z(a: Nat, c: Nat) -> Real:
    return (mb_M(a, c) + sum(mb_Y(a * mb_n + b + 1, c * mb_n + b + 1) for b in range(mb_n))
        + mb_Y(0, a * mb_n + c + 1) + mb_Y(a * mb_n + c + 1, 0))
assert psd(mb_nn + 1, lambda i, j: mb_Y(i, j))
assert psd(mb_nn, lambda p, r: pw_M(p, r)
    - 2 * mb_Y(p // mb_n * mb_n + r // mb_n + 1, r % mb_n * mb_n + p % mb_n + 1))
assert psd(mb_n, lambda a, b: mb_T(a, b))
assert psd(mb_n, lambda a, b: mb_T(a, b) - mb_Z(a, b))
mb_E = 12 * ob_e - 66 * pw_lam - mb_Y(0, 0) - 2 * sum(mb_T(a, a) for a in range(mb_n))

cm_kappa = 0.08
def cm_c(j: Nat) -> Real:
    return ob_c(j) * sqrt(2 * cm_kappa / (2 * cm_kappa + ob_s(j))) ** 3
def cm_s(j: Nat) -> Real:
    return 2 * cm_kappa * ob_s(j) / (2 * cm_kappa + ob_s(j))

# The trap and the background lie above the averaged potential.
lo_cells = 23
lo_deg = 6
def lo_g(i: Nat) -> Real: ...
lo_B = 0.023**2 / 2 - (1 - po_tau) * ob_A
assert 0 <= lo_B and lo_g(0) == 0 and lo_g(lo_cells) == 0
def lo_bg(c: Real, s: Real, r: Real, R: Real, k: Nat) -> Real:
    return (qm_below_gaussian(c * (1 + 11 / 4 * po_al * s), s, lo_deg, r, R, k)
        + qm_below_shell(-(11 / 6) * po_al * c * s**2, s, lo_deg, r, R, k))
def lo_P(r: Real, R: Real, k: Nat) -> Real:
    return (ob_below_sq(lo_B, lo_deg, r, R, k)
        + qm_below_gaussian(-(1 - po_tau) * ob_A * 3 / (4 * cm_kappa), 0, lo_deg, r, R, k)
        + sum(sum(lo_bg(po_q(i) * po_amp(p, po_v(i)), 1 / (po_w(p) + po_v(i)), r, R, k) for p in range(po_P))
            for i in range(po_Q))
        + sum(qm_below_gaussian(-(1 - po_tau) * cm_c(j), cm_s(j), lo_deg, r, R, k) for j in range(ob_J)))
assert all(0 <= lo_P(lo_g(i), lo_g(i + 1), 0) + sum(min(0, lo_P(lo_g(i), lo_g(i + 1), k + 1)) for k in range(lo_deg))
    for i in range(lo_cells))

# 1 / r - K + al ΔK - (1 - tau) w
po_cells = 87
po_deg = 6
def po_g(i: Nat) -> Real: ...
assert po_g(0) == 0 and 0 < po_g(po_cells)
def po_D(r: Real, R: Real, k: Nat) -> Real:
    return qm_below_poles(0, 1, po_deg, r, R, k) + sum(
        qm_below_gaussian(-po_k(p) * (1 + 6 * po_al / po_w(p)), 1 / po_w(p), po_deg, r, R, k)
        + qm_below_shell(4 * po_al * po_k(p) / po_w(p) ** 2, 1 / po_w(p), po_deg, r, R, k) for p in range(po_P)) + sum(
        qm_below_gaussian(-(1 - po_tau) * pw_w(l), pw_s(l), po_deg, r, R, k) for l in range(pw_J))
assert all(0 <= po_D(po_g(i), po_g(i + 1), 0) + sum(min(0, po_D(po_g(i), po_g(i + 1), k + 1)) for k in range(po_deg))
    for i in range(po_cells))
assert 2 * sum(po_k(p) * (1 + 6 * po_al / po_w(p)) * po_w(p) ** 2 for p in range(po_P)) + 2 * sum(
    abs(pw_w(l)) / pw_s(l) ** 2 for l in range(pw_J)) <= po_g(po_cells) ** 3

lo_E = (1 - po_tau) * (mb_E - cm_kappa / 8) - po_C + 3 / 2 * 0.023
assert 3.9574100 <= show(lo_E)

# Determinants of spherical Gaussians, all of the same width. The electrons 0-5 have spin up.
up_n = 320
def up_par(i: Nat) -> Real: ...
def up_c(I: Nat) -> Real: ...
def up_s(I: Nat, i: Nat, k: Nat) -> Real: ...
up_a = up_par(0)
up_E = 4.1130811
assert 0 < up_a

# Inner products on a line.
def up_o(A: Real, B: Real) -> Real:
    return qm_overlap(up_a, A, 0, up_a, B, 0)
def up_d(A: Real, B: Real) -> Real:
    return qm_slopes(up_a, A, 0, up_a, B, 0)
def up_x(A: Real, B: Real) -> Real:
    return qm_triple(up_a, A, 0, up_a, B, 0, 0, 0, 2)

def up_same(i: Nat, k: Nat) -> Real:
    return 1 if i // 6 == k // 6 else 0

# The overlap of two orbitals, and their matrix element of the one-body Hamiltonian.
def up_S(I: Nat, i: Nat, J: Nat, k: Nat) -> Real:
    return (up_o(up_s(I, i, 0), up_s(J, k, 0)) * up_o(up_s(I, i, 1), up_s(J, k, 1))
        * up_o(up_s(I, i, 2), up_s(J, k, 2))) if i // 6 == k // 6 else 0

def up_h(I: Nat, i: Nat, J: Nat, k: Nat) -> Real:
    o0 = up_o(up_s(I, i, 0), up_s(J, k, 0))
    o1 = up_o(up_s(I, i, 1), up_s(J, k, 1))
    o2 = up_o(up_s(I, i, 2), up_s(J, k, 2))
    return ((up_d(up_s(I, i, 0), up_s(J, k, 0)) + 0.023**2 * up_x(up_s(I, i, 0), up_s(J, k, 0))) * o1 * o2
        + o0 * (up_d(up_s(I, i, 1), up_s(J, k, 1)) + 0.023**2 * up_x(up_s(I, i, 1), up_s(J, k, 1))) * o2
        + o0 * o1 * (up_d(up_s(I, i, 2), up_s(J, k, 2)) + 0.023**2 * up_x(up_s(I, i, 2), up_s(J, k, 2)))) / 2

# The overlap of two determinants.
def up_D(I: Nat, J: Nat) -> Real:
    @table(12, 12)
    def A0(i: Nat, k: Nat) -> Real:
        return up_S(I, i, J, k)
    @table(12, 12)
    def A1(i: Nat, j: Nat) -> Real:
        return qm_eliminate(0, i, j, A0(i, j), A0(i, 0), A0(0, j), A0(0, 0))
    @table(12, 12)
    def A2(i: Nat, j: Nat) -> Real:
        return qm_eliminate(1, i, j, A1(i, j), A1(i, 1), A1(1, j), A1(1, 1))
    @table(12, 12)
    def A3(i: Nat, j: Nat) -> Real:
        return qm_eliminate(2, i, j, A2(i, j), A2(i, 2), A2(2, j), A2(2, 2))
    @table(12, 12)
    def A4(i: Nat, j: Nat) -> Real:
        return qm_eliminate(3, i, j, A3(i, j), A3(i, 3), A3(3, j), A3(3, 3))
    … (23 more lines like those above)
        return qm_eliminate(11, i, j, A11(i, j), A11(i, 11), A11(11, j), A11(11, 11))
    return A0(0, 0) * A1(1, 1) * A2(2, 2) * A3(3, 3) * A4(4, 4) * A5(5, 5) * A6(6, 6) * A7(7, 7) * A8(8, 8) * A9(9, 9) * A10(10, 10) * A11(11, 11)
assert all(all(up_D(I, J) != 0 for J in range(I + 1)) for I in range(up_n))

# boys(0, x), faster.
def up_F(x: Real) -> Real:
    return sqrt(pi) / 2 * (erf(sqrt(x)) / sqrt(x)) if 0 < x else boys(0, x)

# <I|H|J> - up_E <I|J>
def up_M(I: Nat, J: Nat) -> Real:
    @table(12, 12)
    def A0(i: Nat, k: Nat) -> Real:
        return up_S(I, i, J, k)
    @table(12, 12)
    def A1(i: Nat, j: Nat) -> Real:
        return qm_eliminate(0, i, j, A0(i, j), A0(i, 0), A0(0, j), A0(0, 0))
    @table(12, 12)
    def A2(i: Nat, j: Nat) -> Real:
        return qm_eliminate(1, i, j, A1(i, j), A1(i, 1), A1(1, j), A1(1, 1))
    @table(12, 12)
    def A3(i: Nat, j: Nat) -> Real:
        return qm_eliminate(2, i, j, A2(i, j), A2(i, 2), A2(2, j), A2(2, 2))
    @table(12, 12)
    def A4(i: Nat, j: Nat) -> Real:
        return qm_eliminate(3, i, j, A3(i, j), A3(i, 3), A3(3, j), A3(3, 3))
    … (23 more lines like those above)
        return qm_eliminate(11, i, j, A11(i, j), A11(i, 11), A11(11, j), A11(11, 11))
    @table(12, 12, 3)
    def P(i: Nat, k: Nat, x: Nat) -> Real:
        return (up_a * up_s(I, i, x) + up_a * up_s(J, k, x)) / (up_a + up_a)
    return A0(0, 0) * A1(1, 1) * A2(2, 2) * A3(3, 3) * A4(4, 4) * A5(5, 5) * A6(6, 6) * A7(7, 7) * A8(8, 8) * A9(9, 9) * A10(10, 10) * A11(11, 11) * (sum(sum(
        up_h(I, i, J, k) * A12(k, i) if i // 6 == k // 6 else 0 for k in range(12)) for i in range(12))
        + 2 * sqrt(up_a / pi) * sum(sum(A0(i, k) * sum(sum(
            A0(j, l) * up_F(up_a * ((P(i, k, 0) - P(j, l, 0)) ** 2 + (P(i, k, 1) - P(j, l, 1)) ** 2
                + (P(i, k, 2) - P(j, l, 2)) ** 2)) * (A12(k, i) * A12(l, j) - A12(k, j) * A12(l, i))
            if j // 6 == l // 6 else 0 for l in range(12)) for j in range(i))
            if i // 6 == k // 6 else 0 for k in range(12)) for i in range(12)) - up_E)

assert show(sum(up_c(I) * (up_c(I) * up_M(I, I) + 2 * sum(up_c(J) * up_M(I, J) for J in range(I))) for I in range(up_n))) < 0
```

The certificate's arrays, by value or by size: po_g: 88; po_k: 10; po_w: 10; po_q: 12; po_v: 12; po_t = [0.03, 3.9648551213934677]; lo_g: 24; ob_par = [0.00024802177722463796, 0.0127, -0.530700530255521, 0.6316400101572548]; ob_c: 10; ob_s: 10; ob_k: 15; ob_br: 15; ob_S: 343 × 343; ob_g: 165; mb_i: 35; mb_p: 343; mb_M: 35 × 35; pw_w: 10; pw_s: 10; pw_k: 13; pw_br: 13; pw_par = [0.000625]; pw_g: 120; pw_X: 1225 × 1225; mb_Y: 1226 × 1226; mb_T: 35 × 35; up_par = [0.010749855049163651]; up_c: 320; up_s: 320 × 12 × 3.

The calls to `show` printed:

```text
[3.957410115577456129688680 +/- 6.55e-26]
[-1.166328945654347075578111e-7 +/- 4.56e-32]
```

## Proof

Comments that start with `-->` or `/->` are Lean's own output: what is new in the first goal and its hypotheses before the next tactic, apart from very long entries. In them, … is a subterm that hasn't changed since that goal or hypothesis was last shown.

```lean
-- Left out here: 1283 repetitive declarations (Config, unit, unitOf, …, Facts).
section
noncomputable section
namespace Pot
open QM Finset Numerics
section
variable {ι : Type*} (t : Finset ι) (c s : ι → ℝ)
def E0 (z : Space) : ℝ := ∑ j ∈ t, c j * Real.exp (-s j * ‖z‖ ^ 2)
def E1 (z : Space) : ℝ := ∑ j ∈ t, c j * s j * Real.exp (-s j * ‖z‖ ^ 2)
def E2 (z : Space) : ℝ := ∑ j ∈ t, c j * s j ^ 2 * Real.exp (-s j * ‖z‖ ^ 2)

theorem pd_gauss (a : ℝ) (k : Fin 3) (z : Space) :
    pd (unit k) (fun z : Space => Real.exp (-a * ‖z‖ ^ 2)) z = -(2 * a) * z k * Real.exp (-a * ‖z‖ ^ 2) := by
  have h := pd_norm_sq k 0 z
  --> h : pd (unit k) (fun y => ‖y - 0‖ ^ 2) z = 2 * (z.ofLp k - WithLp.ofLp 0 k)
  simp only [sub_zero] at h
  --> h : pd (unit k) (fun y => ‖y‖ ^ 2) z = 2 * (z.ofLp k - WithLp.ofLp 0 k)
  simp (disch := fun_prop) only [pd_exp, pd_const_mul, h]
  --> ⊢ Real.exp (-a * ‖z‖ ^ 2) * (-a * (2 * (z.ofLp k - WithLp.ofLp 0 k))) = …
  simp
  --> ⊢ Real.exp (-(a * ‖z‖ ^ 2)) * (a * (2 * z.ofLp k)) = 2 * a * z.ofLp k * Real.exp (-(a * ‖z‖ ^ 2))
  ring

theorem pd_E0 (k : Fin 3) (z : Space) : pd (unit k) (E0 t c s) z = -2 * (z k * E1 t c s z) := by
  unfold E0 E1
  --> ⊢ pd (unit k) (fun z => ∑ j ∈ t, c j * Real.exp (-s j * ‖z‖ ^ 2)) z = -2 * (z.ofLp k * ∑ j ∈ t, c j * s j * Real.exp (-s j * ‖z‖ ^ 2))
  rw [pd_sum _ fun j _ => by fun_prop, mul_sum, mul_sum]
  --> ⊢ ∑ i ∈ t, pd (unit k) (fun z => c i * Real.exp (-s i * ‖z‖ ^ 2)) z = ∑ i ∈ t, -2 * (z.ofLp k * (c i * s i * Real.exp (-s i * ‖z‖ ^ 2)))
  refine sum_congr rfl fun j _ => ?_
  --> j : ι;  x✝ : j ∈ t
  --> ⊢ pd (unit k) (fun z => c j * Real.exp (-s j * ‖z‖ ^ 2)) z = -2 * (z.ofLp k * (c j * s j * Real.exp (-s j * ‖z‖ ^ 2)))
  simp (disch := fun_prop) only [pd_const_mul, pd_gauss]
  --> ⊢ c j * (-(2 * s j) * z.ofLp k * Real.exp (-s j * ‖z‖ ^ 2)) = …
  ring

theorem pd_E1 (k : Fin 3) (z : Space) :
    pd (unit k) (fun z => z k * E1 t c s z) z = E1 t c s z - 2 * z k ^ 2 * E2 t c s z := by
  have d : DifferentiableAt ℝ (E1 t c s) z := by unfold E1; /-> ⊢ DifferentiableAt ℝ (fun z => ∑ j ∈ t, c j * s j * Real.exp (-s j * ‖z‖ ^ 2)) z -/ fun_prop
  have h : pd (unit k) (E1 t c s) z = -2 * (z k * E2 t c s z) := by
    unfold E1 E2
    --> ⊢ pd (unit k) (fun z => ∑ j ∈ t, c j * s j * Real.exp (-s j * ‖z‖ ^ 2)) z = -2 * (z.ofLp k * ∑ j ∈ t, c j * s j ^ 2 * Real.exp (-s j * ‖z‖ ^ 2))
    rw [pd_sum _ fun j _ => by fun_prop, mul_sum, mul_sum]
    --> ⊢ ∑ i ∈ t, pd (unit k) (fun z => c i * s i * Real.exp (-s i * ‖z‖ ^ 2)) z = ∑ i ∈ t, -2 * (z.ofLp k * (c i * s i ^ 2 * Real.exp (-s i * ‖z‖ ^ 2)))
    refine sum_congr rfl fun j _ => ?_
    --> j : ι;  x✝ : j ∈ t
    --> ⊢ pd (unit k) (fun z => c j * s j * Real.exp (-s j * ‖z‖ ^ 2)) z = -2 * (z.ofLp k * (c j * s j ^ 2 * Real.exp (-s j * ‖z‖ ^ 2)))
    simp (disch := fun_prop) only [pd_const_mul, pd_gauss]
    --> ⊢ c j * s j * (-(2 * s j) * z.ofLp k * Real.exp (-s j * ‖z‖ ^ 2)) = …
    ring
  rw [pd_mul (by fun_prop) d, pd_coord, h]
  --> ⊢ (if k = k then 1 else 0) * E1 t c s z + z.ofLp k * (-2 * (z.ofLp k * E2 t c s z)) = …
  simp
  --> ⊢ E1 t c s z + -(z.ofLp k * (2 * (z.ofLp k * E2 t c s z))) = E1 t c s z - 2 * z.ofLp k ^ 2 * E2 t c s z
  ring

theorem tempered_E1 (hs : ∀ j ∈ t, 0 ≤ s j) (k : Fin 3) : Tempered fun z : Space => z k * E1 t c s z := by
  have h (j) (hj : j ∈ t) : Tempered fun z : Space => z k * (c j * s j * Real.exp (-s j * ‖z‖ ^ 2)) := by
    have : Tempered fun z : Space => Real.exp (-s j * ‖z‖ ^ 2) :=
      Tempered.gaussian (A := fun z : Space => z) (by fun_prop) (hs j hj)
    fun_prop
  simp only [E1, mul_sum]
  --> ⊢ Tempered fun z => ∑ i ∈ t, z.ofLp k * (c i * s i * Real.exp (-s i * ‖z‖ ^ 2))
  exact .sum _ h
end
def K (z : Space) : ℝ := E0 (range po_P) po_k (fun p => 1 / po_w p) z
def T : Finset (ℕ × ℕ) := range po_Q ×ˢ range po_P
def Φ (z : Space) : ℝ := E0 T (fun a => po_q a.1 * po_amp a.2 (po_v a.1)) (fun a => 1 / (po_w a.2 + po_v a.1)) z

/-! ## The kernel -/
def wd (i : ℕ) : ℝ := if i = 0 then 0 else |po_v (i - 1)|
def ker (x y : Space × ℕ) : ℝ := ∑ p ∈ range po_P, po_k p * √(po_w p) ^ 3 *
  (Real.exp (-‖x.1 - y.1‖ ^ 2 / ((po_w p / 2 + wd x.2) + (po_w p / 2 + wd y.2))) /
    √((po_w p / 2 + wd x.2) + (po_w p / 2 + wd y.2)) ^ 3)

theorem pos (h : Facts) : PosKernel ker := by
  obtain ⟨hk, -⟩ := h
  --> hk : ∀ p < po_P, 0 ≤ po_k p ∧ 0 < po_w p
  refine .sum fun p hp => .const_mul (posKernel_cloud_overlap (fun x : Space × ℕ => x.1)
    (s := fun x => po_w p / 2 + wd x.2) fun x => ?_) ?_
  --> p : ℕ;  hp : p ∈ range po_P;  x : Space × ℕ  ⊢ 0 < po_w p / 2 + wd x.2
  · have := (hk p (mem_range.1 hp)).2
    --> this : 0 < po_w p
    have : 0 ≤ wd x.2 := by unfold wd; /-> ⊢ 0 ≤ if x.2 = 0 then 0 else |po_v (x.2 - 1)| -/ split <;> positivity
    positivity
  --> p : ℕ;  hp : p ∈ range po_P  ⊢ 0 ≤ po_k p * √(po_w p) ^ 3
  · have := (hk p (mem_range.1 hp)).1; /-> this : 0 ≤ po_k p -/ positivity

theorem ker_eq (x y : Space) (i j : ℕ) : ker (x, i) (y, j) = ∑ p ∈ range po_P,
    po_amp p (wd i + wd j) * Real.exp (-(1 / (po_w p + (wd i + wd j))) * ‖x - y‖ ^ 2) := by
  refine sum_congr rfl fun p _ => ?_
  --> p : ℕ;  x✝ : p ∈ range po_P
  --> ⊢ po_k p * √(po_w p) ^ 3 * (Real.exp (-‖(x, i).1 - (y, j).1‖ ^ 2 / (po_w p / 2 + wd (x, i).2 + (po_w p / 2 + wd (y, j).2))) / √(po_w p / 2 + wd (x, i).2 + (po_w p / 2 + wd (y, j).2)) ^ 3) = …
  rw [show (po_w p / 2 + wd i) + (po_w p / 2 + wd j) = po_w p + (wd i + wd j) by ring, po_amp,
    show -‖x - y‖ ^ 2 / (po_w p + (wd i + wd j)) = -(1 / (po_w p + (wd i + wd j))) * ‖x - y‖ ^ 2 by ring]
  --> ⊢ po_k p * √(po_w p) ^ 3 * (… / √(po_w p + (wd i + wd j)) ^ 3) = po_k p * (√(po_w p) ^ 3 / √(po_w p + (wd i + wd j)) ^ 3) * Real.exp (-(1 / (po_w p + (wd i + wd j))) * ‖x - y‖ ^ 2)
  ring

theorem amp0 (h : Facts) (p) (hp : p ∈ range po_P) : po_amp p 0 = po_k p := by
  have := (h.1 p (mem_range.1 hp)).2
  --> this : 0 < po_w p
  rw [po_amp, add_zero, div_self (by positivity), mul_one]

theorem ker00 (h : Facts) (x y : Space) : ker (x, 0) (y, 0) = K (x - y) := by
  rw [ker_eq, K, E0]
  --> ⊢ ∑ p ∈ range po_P, po_amp p (wd 0 + wd 0) * Real.exp (-(1 / (po_w p + (wd 0 + wd 0))) * ‖x - y‖ ^ 2) = ∑ j ∈ range po_P, po_k j * Real.exp (-(1 / po_w j) * ‖x - y‖ ^ 2)
  exact sum_congr rfl fun p hp => by simp [wd, amp0 h p hp]

theorem hv (h : Facts) (i) (hi : i ∈ range po_Q) : wd (i + 1) = po_v i := by
  simp [wd, abs_of_pos (h.2.1 i (mem_range.1 hi))]

theorem ker0 (h : Facts) (x : Space) : ∑ a ∈ range po_Q, po_q a * ker (x, 0) (0, a + 1) = Φ x := by
  rw [Φ, T, E0, sum_product]
  --> ⊢ … = ∑ x_1 ∈ range po_Q, ∑ y ∈ range po_P, po_q (x_1, y).1 * po_amp (x_1, y).2 (po_v (x_1, y).1) * Real.exp (-(1 / (po_w (x_1, y).2 + po_v (x_1, y).1)) * ‖x‖ ^ 2)
  refine sum_congr rfl fun a ha => ?_
  --> a : ℕ;  ha : a ∈ range po_Q
  --> ⊢ po_q a * ker (x, 0) (0, a + 1) = ∑ y ∈ range po_P, po_q (a, y).1 * po_amp (a, y).2 (po_v (a, y).1) * Real.exp (-(1 / (po_w (a, y).2 + po_v (a, y).1)) * ‖x‖ ^ 2)
  rw [ker_eq, hv h a ha, mul_sum]
  --> ⊢ ∑ i ∈ range po_P, po_q a * (po_amp i (wd 0 + po_v a) * Real.exp (-(1 / (po_w i + (wd 0 + po_v a))) * ‖x - 0‖ ^ 2)) = …
  exact sum_congr rfl fun p _ => by simp [wd, mul_assoc]

/-- Cauchy-Schwarz. -/
theorem cauchy {X ι : Type*} {K : X → X → ℝ} (h : PosKernel K) (s : Finset ι) (c : ι → ℝ) (x : ι → X) (u v : X) :
    (∑ i ∈ s, c i * K u (x i) - ∑ i ∈ s, c i * K v (x i)) ^ 2 ≤
      (∑ i ∈ s, ∑ j ∈ s, c i * K (x i) (x j) * c j) * (K u u - 2 * K u v + K v v) := by
  have key (t : ℝ) : 0 ≤ (K u u - 2 * K u v + K v v) * (t * t) +
      2 * (∑ i ∈ s, c i * K u (x i) - ∑ i ∈ s, c i * K v (x i)) * t +
        ∑ i ∈ s, ∑ j ∈ s, c i * K (x i) (x j) * c j := by
    have := h.sum_nonneg (s.insertNone.insertNone)
      (fun | none => t | some none => -t | some (some i) => c i)
      (fun | none => u | some none => v | some (some i) => x i)
    --> this : 0 ≤ ∑ i ∈ insertNone (insertNone s), ∑ j ∈ insertNone (insertNone s), (match i with | none => t | some none => -t | some (some i) => c i) * K (match i with | none => u | some none => v | some (some i) => x i) (match j with | none => u | some none => v | some (some i) => x i) * match j with | none => t | some none => -t | some (some i) => c i
    simp only [sum_insertNone] at this
    --> this : 0 ≤ t * K u u * t + (t * K u v * -t + ∑ x_1 ∈ s, t * K u (x x_1) * c x_1) + (-t * K v u * t + (-t * K v v * -t + ∑ x_1 ∈ s, -t * K v (x x_1) * c x_1) + ∑ x_1 ∈ s, (c x_1 * K (x x_1) u * t + (c x_1 * K (x x_1) v * -t + ∑ x_2 ∈ s, c x_1 * K (x x_1) (x x_2) * c x_2)))
    refine this.trans_eq ?_
    --> ⊢ t * K u u * t + (t * K u v * -t + ∑ x_1 ∈ s, t * K u (x x_1) * c x_1) + (-t * K v u * t + (-t * K v v * -t + ∑ x_1 ∈ s, -t * K v (x x_1) * c x_1) + ∑ x_1 ∈ s, (c x_1 * K (x x_1) u * t + (c x_1 * K (x x_1) v * -t + ∑ x_2 ∈ s, c x_1 * K (x x_1) (x x_2) * c x_2))) = …
    have e1 : ∑ i ∈ s, c i * K (x i) u = ∑ i ∈ s, c i * K u (x i) := sum_congr rfl fun i _ => by rw [h.symm]
    have e2 : ∑ i ∈ s, c i * K (x i) v = ∑ i ∈ s, c i * K v (x i) := sum_congr rfl fun i _ => by rw [h.symm]
    have f1 (w : X) (t : ℝ) : ∑ i ∈ s, t * K w (x i) * c i = t * ∑ i ∈ s, c i * K w (x i) := by
      rw [mul_sum]; /-> ⊢ ∑ i ∈ s, t * K w (x i) * c i = ∑ i ∈ s, t * (c i * K w (x i)) -/ exact sum_congr rfl fun i _ => by ring
    simp only [sum_add_distrib, ← sum_mul, f1, e1, e2, h.symm v u]
    --> ⊢ t * K u u * t + (t * K u v * -t + t * ∑ i ∈ s, c i * K u (x i)) + (-t * K u v * t + (-t * K v v * -t + -t * ∑ i ∈ s, c i * K v (x i)) + ((∑ i ∈ s, c i * K u (x i)) * t + ((∑ i ∈ s, c i * K v (x i)) * -t + ∑ x_1 ∈ s, c x_1 * ∑ i ∈ s, c i * K (x x_1) (x i)))) = … + ∑ x_1 ∈ s, c x_1 * ∑ i ∈ s, c i * K (x x_1) (x i)
    ring
  have := discrim_le_zero key
  --> this : discrim (K u u - 2 * K u v + K v v) (2 * (∑ i ∈ s, c i * K u (x i) - ∑ i ∈ s, c i * K v (x i))) (∑ i ∈ s, ∑ j ∈ s, c i * K (x i) (x j) * c j) ≤ 0
  rw [discrim] at this
  --> this : … ^ 2 - 4 * (K u u - 2 * K u v + K v v) * ∑ i ∈ s, ∑ j ∈ s, c i * K (x i) (x j) * c j ≤ 0
  nlinarith

/-! ## The field -/
/-- The potential at `z` of the electrons and the background. -/
def f (y : Fin 12 → Space) (z : Space) : ℝ := ∑ j, K (z - y j) - Φ z
/-- Twice the electrostatic energy, with the self-energies. -/
def W (y : Fin 12 → Space) : ℝ := 2 * (∑ i, ∑ j ∈ Iio i, K (y i - y j)) - 2 * ∑ i, Φ (y i) + 2 * po_C

def mm : ℝ := ∑ p ∈ range po_P, 2 * (po_k p / po_w p)

theorem K_symm (z : Space) : K (-z) = K z := by simp [K, E0]

theorem lipschitz (h : Facts) (y : Fin 12 → Space) (u v : Space) :
    0 ≤ W y ∧ (f y u - f y v) ^ 2 ≤ W y * (mm * ‖u - v‖ ^ 2) := by
  let s : Finset (Fin 12 ⊕ ℕ) := univ.disjSum (range po_Q)
  let c : Fin 12 ⊕ ℕ → ℝ := Sum.elim (fun _ => 1) fun a => -po_q a
  let x : Fin 12 ⊕ ℕ → Space × ℕ := Sum.elim (fun i => (y i, 0)) fun a => (0, a + 1)
  have hf (z : Space) : ∑ i ∈ s, c i * ker (z, 0) (x i) = f y z := by
    simp only [s, c, x, sum_disjSum, Sum.elim_inl, Sum.elim_inr, one_mul, neg_mul, sum_neg_distrib, ker0 h,
      ker00 h, f]
    --> ⊢ ∑ x, K (z - y x) + -Φ z = ∑ x, K (z - y x) - Φ z
    ring
  have hW : ∑ i ∈ s, ∑ j ∈ s, c i * ker (x i) (x j) * c j = W y := by
    have e2 : ∑ a ∈ range po_Q, ∑ b ∈ range po_Q, po_q a * ker (0, a + 1) (0, b + 1) * po_q b =
        ∑ a ∈ range po_Q, ∑ b ∈ range po_Q,
          po_q a * (∑ p ∈ range po_P, po_amp p (po_v a + po_v b)) * po_q b :=
      sum_congr rfl fun a ha => sum_congr rfl fun b hb => by
        --> a : ℕ;  ha : a ∈ range po_Q;  b : ℕ;  hb : b ∈ range po_Q
        --> ⊢ po_q a * ker (0, a + 1) (0, b + 1) * po_q b = (po_q a * ∑ p ∈ range po_P, po_amp p (po_v a + po_v b)) * po_q b
        rw [ker_eq, hv h a ha, hv h b hb]; /-> ⊢ (po_q a * ∑ p ∈ range po_P, po_amp p (po_v a + po_v b) * Real.exp (-(1 / (po_w p + (po_v a + po_v b))) * ‖0 - 0‖ ^ 2)) * po_q b = … -/ simp
    have e3 : ∑ i, ∑ j, K (y i - y j) = 12 * K 0 + 2 * ∑ i, ∑ j ∈ Iio i, K (y i - y j) := by
      rw [Kernel.sum_pairs (fun i j => K (y i - y j)) fun i j => by rw [← K_symm, neg_sub]]
      --> ⊢ 2 * ∑ i, ∑ j < i, K (y i - y j) + ∑ i, K (y i - y i) = 12 * K 0 + 2 * ∑ i, ∑ j < i, K (y i - y j)
      simp
      --> ⊢ 2 * ∑ i, ∑ j < i, K (y i - y j) + 12 * K 0 = 12 * K 0 + 2 * ∑ i, ∑ j < i, K (y i - y j)
      ring
    have e4 (i : Fin 12) : ∑ a ∈ range po_Q, ker (y i, 0) (0, a + 1) * po_q a = Φ (y i) := by
      rw [← ker0 h]; /-> ⊢ ∑ a ∈ range po_Q, ker (y i, 0) (0, a + 1) * po_q a = ∑ a ∈ range po_Q, po_q a * ker (y i, 0) (0, a + 1) -/ exact sum_congr rfl fun a _ => mul_comm _ _
    have e5 (a : ℕ) (i : Fin 12) : ker (0, a + 1) (y i, 0) = ker (y i, 0) (0, a + 1) := (pos h).symm _ _
    have e6 : ∑ a ∈ range po_Q, ∑ i, po_q a * ker (0, a + 1) (y i, 0) = ∑ i, Φ (y i) := by
      rw [sum_comm]
      --> ⊢ ∑ y_1, ∑ x ∈ range po_Q, po_q x * ker (0, x + 1) (y y_1, 0) = ∑ i, Φ (y i)
      exact sum_congr rfl fun i _ => by rw [← ker0 h]; /-> i : Fin 12;  x✝ : i ∈ univ  ⊢ ∑ x ∈ range po_Q, po_q x * ker (0, x + 1) (y i, 0) = ∑ a ∈ range po_Q, po_q a * ker (y i, 0) (0, a + 1) -/ exact sum_congr rfl fun a _ => by rw [e5]
    have k0 : K 0 = ∑ p ∈ range po_P, po_k p := by simp [K, E0]
    simp only [s, c, x, sum_disjSum, Sum.elim_inl, Sum.elim_inr, one_mul, mul_one, neg_mul, mul_neg, neg_neg,
      sum_neg_distrib, sum_add_distrib, ker00 h, e2, e3, e4, e6, k0, W, po_C]
    --> ⊢ 12 * ∑ p ∈ range po_P, po_k p + 2 * ∑ i, ∑ j < i, K (y i - y j) + -∑ i, Φ (y i) + -(∑ i, Φ (y i) + -∑ a ∈ range po_Q, ∑ b ∈ range po_Q, (po_q a * ∑ p ∈ range po_P, po_amp p (po_v a + po_v b)) * po_q b) = 2 * ∑ i, ∑ j < i, K (y i - y j) - 2 * ∑ i, Φ (y i) + 2 * (6 * ∑ p ∈ range po_P, po_k p + (∑ a ∈ range po_Q, ∑ b ∈ range po_Q, (po_q a * ∑ p ∈ range po_P, po_amp p (po_v a + po_v b)) * po_q b) / 2)
    ring
  have hK : ker (u, 0) (u, 0) - 2 * ker (u, 0) (v, 0) + ker (v, 0) (v, 0) ≤ mm * ‖u - v‖ ^ 2 := by
    rw [ker00 h, ker00 h, ker00 h, sub_self, sub_self, mm, sum_mul]
    --> ⊢ K 0 - 2 * K (u - v) + K 0 ≤ ∑ i ∈ range po_P, 2 * (po_k i / po_w i) * ‖u - v‖ ^ 2
    rw [show K 0 - 2 * K (u - v) + K 0 = ∑ p ∈ range po_P,
      2 * po_k p * (1 - Real.exp (-(1 / po_w p) * ‖u - v‖ ^ 2)) by
        simp only [K, E0, norm_zero, mul_sub, sum_sub_distrib, mul_one, mul_assoc, ← mul_sum]; simp; /-> ⊢ ∑ x ∈ range po_P, po_k x - 2 * ∑ x ∈ range po_P, po_k x * Real.exp (-((po_w x)⁻¹ * ‖u - v‖ ^ 2)) + ∑ x ∈ range po_P, po_k x = 2 * ∑ x ∈ range po_P, po_k x - 2 * ∑ x ∈ range po_P, po_k x * Real.exp (-((po_w x)⁻¹ * ‖u - v‖ ^ 2)) -/ ring]
    --> ⊢ ∑ p ∈ range po_P, 2 * po_k p * (1 - Real.exp (-(1 / po_w p) * ‖u - v‖ ^ 2)) ≤ …
    refine sum_le_sum fun p hp => ?_
    --> p : ℕ;  hp : p ∈ range po_P
    --> ⊢ 2 * po_k p * (1 - Real.exp (-(1 / po_w p) * ‖u - v‖ ^ 2)) ≤ 2 * (po_k p / po_w p) * ‖u - v‖ ^ 2
    obtain ⟨hk, hw⟩ := h.1 p (mem_range.1 hp)
    --> hk : 0 ≤ po_k p;  hw : 0 < po_w p
    have := Real.add_one_le_exp (-(1 / po_w p) * ‖u - v‖ ^ 2)
    --> this : -(1 / po_w p) * ‖u - v‖ ^ 2 + 1 ≤ Real.exp (-(1 / po_w p) * ‖u - v‖ ^ 2)
    have := mul_le_mul_of_nonneg_left (show 1 - Real.exp (-(1 / po_w p) * ‖u - v‖ ^ 2) ≤ 1 / po_w p * ‖u - v‖ ^ 2 by
      linarith) (show 0 ≤ 2 * po_k p by positivity)
    --> this : 2 * po_k p * (1 - Real.exp (-(1 / po_w p) * ‖u - v‖ ^ 2)) ≤ 2 * po_k p * (1 / po_w p * ‖u - v‖ ^ 2)
    refine this.trans_eq ?_
    --> ⊢ 2 * po_k p * (1 / po_w p * ‖u - v‖ ^ 2) = 2 * (po_k p / po_w p) * ‖u - v‖ ^ 2
    ring
  have hW0 : 0 ≤ W y := hW ▸ (pos h).sum_nonneg s c x
  refine ⟨hW0, ?_⟩
  --> ⊢ (f y u - f y v) ^ 2 ≤ W y * (mm * ‖u - v‖ ^ 2)
  have := cauchy (pos h) s c x (u, 0) (v, 0)
  --> this : (∑ i ∈ s, c i * ker (u, 0) (x i) - ∑ i ∈ s, c i * ker (v, 0) (x i)) ^ 2 ≤ (∑ i ∈ s, ∑ j ∈ s, c i * ker (x i) (x j) * c j) * (ker (u, 0) (u, 0) - 2 * ker (u, 0) (v, 0) + ker (v, 0) (v, 0))
  rw [hf, hf, hW] at this
  --> this : (f y u - f y v) ^ 2 ≤ W y * (ker (u, 0) (u, 0) - 2 * ker (u, 0) (v, 0) + ker (v, 0) (v, 0))
  exact this.trans (mul_le_mul_of_nonneg_left hK hW0)

theorem gradient (h : Facts) (y : Fin 12 → Space) (z : Space) : gradSq (f y) z ≤ W y * mm := by
  have hm : 0 ≤ mm := sum_nonneg fun p hp => by
    --> p : ℕ;  hp : p ∈ range po_P  ⊢ 0 ≤ 2 * (po_k p / po_w p)
    obtain ⟨hk, hw⟩ := h.1 p (mem_range.1 hp); /-> hk : 0 ≤ po_k p;  hw : 0 < po_w p -/ positivity
  have hW := (lipschitz h y 0 0).1
  --> hW : 0 ≤ W y
  have hL : LipschitzWith (Real.toNNReal √(W y * mm)) (f y) := LipschitzWith.of_dist_le_mul fun u v => by
    --> u v : Space  ⊢ dist (f y u) (f y v) ≤ ↑(√(W y * mm)).toNNReal * dist u v
    rw [Real.coe_toNNReal _ (Real.sqrt_nonneg _), Real.dist_eq, dist_eq_norm]
    --> ⊢ |f y u - f y v| ≤ √(W y * mm) * ‖u - v‖
    refine abs_le_of_sq_le_sq ?_ (by positivity)
    --> ⊢ (f y u - f y v) ^ 2 ≤ (√(W y * mm) * ‖u - v‖) ^ 2
    rw [mul_pow, Real.sq_sqrt (by positivity), mul_assoc]
    --> ⊢ (f y u - f y v) ^ 2 ≤ W y * (mm * ‖u - v‖ ^ 2)
    exact (lipschitz h y u v).2
  have hn := norm_fderiv_le_of_lipschitz ℝ hL (x₀ := z)
  --> hn : ‖fderiv ℝ (f y) z‖ ≤ ↑(√(W y * mm)).toNNReal
  rw [Real.coe_toNNReal _ (Real.sqrt_nonneg _)] at hn
  --> hn : ‖fderiv ℝ (f y) z‖ ≤ √(W y * mm)
  set ℓ := fderiv ℝ (f y) z with hℓ
  let g : Space := ∑ k, ℓ (unit k) • unit k
  have g1 : ℓ g = gradSq (f y) z := by simp [g, gradSq, pd, ← hℓ, sq]
  have gk (k : Fin 3) : g k = ℓ (unit k) := by simp [g, unit, Finset.sum_apply, Pi.single_apply]
  have g2 : ‖g‖ ^ 2 = gradSq (f y) z := by
    rw [EuclideanSpace.real_norm_sq_eq]; simp only [gk]; /-> ⊢ ∑ x, ℓ (unit x) ^ 2 = gradSq (f y) z -/ rfl
  have g3 : ‖g‖ ^ 2 ≤ √(W y * mm) * ‖g‖ := by
    rw [g2, ← g1]
    --> ⊢ ℓ g ≤ √(W y * mm) * ‖g‖
    exact (le_abs_self _).trans ((ℓ.le_opNorm g).trans (mul_le_mul_of_nonneg_right hn (norm_nonneg _)))
  have g4 : ‖g‖ ≤ √(W y * mm) := by
    by_contra hc
    --> hc : ¬‖g‖ ≤ √(W y * mm)  ⊢ False
    push Not at hc
    --> hc : √(W y * mm) < ‖g‖
    nlinarith [norm_nonneg g, Real.sqrt_nonneg (W y * mm)]
  rw [← g2, ← Real.sq_sqrt (show 0 ≤ W y * mm by positivity)]
  --> ⊢ ‖g‖ ^ 2 ≤ √(W y * mm) ^ 2
  exact pow_le_pow_left₀ (norm_nonneg _) g4 2

theorem pd_f (y : Fin 12 → Space) (k : Fin 3) (z : Space) : pd (unit k) (f y) z =
    -2 * (∑ j, (z - y j) k * E1 (range po_P) po_k (fun p => 1 / po_w p) (z - y j) -
      z k * E1 T (fun a => po_q a.1 * po_amp a.2 (po_v a.1)) (fun a => 1 / (po_w a.2 + po_v a.1)) z) := by
  have dK : Differentiable ℝ K := by unfold K E0; /-> ⊢ Differentiable ℝ fun z => ∑ j ∈ range po_P, po_k j * Real.exp (-(fun p => 1 / po_w p) j * ‖z‖ ^ 2) -/ fun_prop
  have dΦ : Differentiable ℝ Φ := by unfold Φ E0; /-> ⊢ Differentiable ℝ fun z => ∑ j ∈ T, (fun a => po_q a.1 * po_amp a.2 (po_v a.1)) j * Real.exp (-(fun a => 1 / (po_w a.2 + po_v a.1)) j * ‖z‖ ^ 2) -/ fun_prop
  have dKj (j) : DifferentiableAt ℝ (fun z => K (z - y j)) z := by fun_prop
  have hs : pd (unit k) (fun z => ∑ j, K (z - y j)) z = ∑ j, pd (unit k) K (z - y j) := by
    rw [pd_sum _ fun j _ => dKj j]
    --> ⊢ ∑ i, pd (unit k) (fun z => K (z - y i)) z = ∑ j, pd (unit k) K (z - y j)
    exact sum_congr rfl fun j _ => pd_translate _
  unfold f
  --> ⊢ pd (unit k) (fun z => ∑ j, K (z - y j) - Φ z) z = …
  rw [pd_sub (.fun_sum fun j _ => dKj j) (dΦ z), hs]
  --> ⊢ ∑ j, pd (unit k) K (z - y j) - pd (unit k) Φ z = …
  have h1 (w) : pd (unit k) K w = _ := pd_E0 (range po_P) po_k (fun p => 1 / po_w p) k w
  --> h1 : ∀ (w : Space), pd (unit k) K w = -2 * (w.ofLp k * E1 (range po_P) po_k (fun p => 1 / po_w p) w)
  have h2 : pd (unit k) Φ z = _ := pd_E0 T (fun a => po_q a.1 * po_amp a.2 (po_v a.1)) _ k z
  --> h2 : pd (unit k) Φ z = -2 * (z.ofLp k * E1 T (fun a => po_q a.1 * po_amp a.2 (po_v a.1)) (fun a => 1 / (po_w a.2 + po_v a.1)) z)
  simp only [h1, h2, ← mul_sum]
  --> ⊢ -2 * ∑ i, (z - y i).ofLp k * E1 (range po_P) po_k (fun p => 1 / po_w p) (z - y i) - -2 * (z.ofLp k * …) = -2 * (∑ i, (z - y i).ofLp k * E1 (range po_P) po_k (fun p => 1 / po_w p) (z - y i) - z.ofLp k * E1 T (fun a => po_q a.1 * po_amp a.2 (po_v a.1)) (fun a => 1 / (po_w a.2 + po_v a.1)) z)
  ring

section
variable {ι E : Type*} [NormedAddCommGroup E] [NormedSpace ℝ E] {t : Finset ι} {c s : ι → ℝ} {A : E → Space}
theorem tempered_E (hs : ∀ j ∈ t, 0 ≤ s j) (hA : Tempered A) :
    Tempered (fun x => E0 t c s (A x)) ∧ Tempered (fun x => E1 t c s (A x)) ∧ Tempered fun x => E2 t c s (A x) := by
  have h (j) (hj : j ∈ t) : Tempered fun x => Real.exp (-s j * ‖A x‖ ^ 2) := Tempered.gaussian hA (hs j hj)
  refine ⟨.sum _ fun j hj => ?_, .sum _ fun j hj => ?_, .sum _ fun j hj => ?_⟩ <;>
  · have := h j hj
    fun_prop
end
theorem sK (h : Facts) : ∀ p ∈ range po_P, 0 ≤ 1 / po_w p := fun p hp =>
  (one_div_pos.2 (h.1 p (mem_range.1 hp)).2).le
theorem sΦ (h : Facts) : ∀ a ∈ T, 0 ≤ 1 / (po_w a.2 + po_v a.1) := fun a ha => by
  --> ⊢ 0 ≤ 1 / (po_w a.2 + po_v a.1)
  rw [T, mem_product] at ha
  --> ha : a.1 ∈ range po_Q ∧ a.2 ∈ range po_P
  have := (h.1 a.2 (mem_range.1 ha.2)).2
  --> this : 0 < po_w a.2
  have := h.2.1 a.1 (mem_range.1 ha.1)
  --> this : 0 < po_v a.1
  positivity
end Pot
end
end

-- Module Fin2
section
/-! Conditions on density matrices, for two-body operators that don't depend on spin. -/
noncomputable section
namespace Fin2
open QM Finset Numerics
open Numerics (psd)
open SpinOrbitals (δ)

variable {n : ℕ} {count : ℕ → ℕ} (m : SpinOrbitals (· / n) count)

def g (a b : ℕ) : ℝ := ∑ s ∈ range 2, m.γ (s * n + a) (s * n + b)
def G (a b c d : ℕ) : ℝ :=
  ∑ s ∈ range 2, ∑ t ∈ range 2, m.Γ (s * n + a) (t * n + b) (s * n + c) (t * n + d)

theorem g_comm (a b : ℕ) : g m a b = g m b a := sum_congr rfl fun s _ => m.γ_comm _ _

/-- The P condition. -/
theorem P {R : ℕ → ℕ → ℝ} (h : psd (n * n) R) :
    0 ≤ ∑ p ∈ range (n * n), ∑ q ∈ range (n * n), R p q * G m (p / n) (p % n) (q / n) (q % n) := by
  have e : ∑ p ∈ range (n * n), ∑ q ∈ range (n * n), R p q * G m (p / n) (p % n) (q / n) (q % n) =
      ∑ s ∈ range 2, ∑ t ∈ range 2, ∑ p ∈ range (n * n), ∑ q ∈ range (n * n),
        R p q * m.Γ (s * n + p / n) (t * n + p % n) (s * n + q / n) (t * n + q % n) := by
    simp only [G, mul_sum]
    --> ⊢ ∑ x ∈ range (n * n), ∑ q ∈ range (n * n), ∑ x_1 ∈ range 2, ∑ i ∈ range 2, R x q * m.Γ (x_1 * n + x / n) (i * n + x % n) (x_1 * n + q / n) (i * n + q % n) = …
    simp only [sum_comm (s := range (n * n)) (t := range 2)]
  rw [e]
  --> ⊢ 0 ≤ ∑ s ∈ range 2, ∑ t ∈ range 2, ∑ p ∈ range (n * n), ∑ q ∈ range (n * n), R p q * m.Γ (s * n + p / n) (t * n + p % n) (s * n + q / n) (t * n + q % n)
  exact sum_nonneg fun s _ => sum_nonneg fun t _ =>
    Fock.sum_inner_nonneg h fun p => m.a (t * n + p % n) (m.a (s * n + p / n) m.Ψ)

/-- Occupations are at most 1. -/
theorem hole {T : ℕ → ℕ → ℝ} (h : psd n T) :
    ∑ a ∈ range n, ∑ b ∈ range n, T a b * g m a b ≤ 2 * ∑ a ∈ range n, T a a := by
  have k (s : ℕ) := Fock.sum_inner_nonneg h fun a => m.c (s * n + a) m.Ψ
  --> k : ∀ (s : ℕ), 0 ≤ ∑ i ∈ range n, ∑ j ∈ range n, T i j * inner ℝ ((m.c (s * n + i)) m.Ψ) ((m.c (s * n + j)) m.Ψ)
  have i (s a b : ℕ) : inner ℝ (m.c (s * n + a) m.Ψ) (m.c (s * n + b) m.Ψ) =
      (if a = b then 1 else 0) - m.γ (s * n + a) (s * n + b) := by
    rw [m.inner_c, m.normal, mul_one, ← SpinOrbitals.γ, m.γ_comm]; /-> ⊢ δ (s * n + a) (s * n + b) - m.γ (s * n + a) (s * n + b) = … -/ simp [δ]
  simp only [i, mul_sub, sum_sub_distrib, mul_ite, mul_one, mul_zero] at k
  --> k : ∀ (s : ℕ), 0 ≤ (∑ x ∈ range n, ∑ x_1 ∈ range n, if x = x_1 then T x x_1 else 0) - ∑ x ∈ range n, ∑ x_1 ∈ range n, T x x_1 * m.γ (s * n + x) (s * n + x_1)
  have d : ∑ a ∈ range n, ∑ b ∈ range n, (if a = b then T a b else 0) = ∑ a ∈ range n, T a a :=
    sum_congr rfl fun a ha => by rw [sum_ite_eq, if_pos ha]
  simp only [d] at k
  --> k : ∀ (s : ℕ), 0 ≤ ∑ a ∈ range n, T a a - ∑ x ∈ range n, ∑ x_1 ∈ range n, T x x_1 * m.γ (s * n + x) (s * n + x_1)
  have e : ∑ a ∈ range n, ∑ b ∈ range n, T a b * g m a b =
      ∑ s ∈ range 2, ∑ a ∈ range n, ∑ b ∈ range n, T a b * m.γ (s * n + a) (s * n + b) := by
    simp only [g, mul_sum]
    --> ⊢ ∑ x ∈ range n, ∑ b ∈ range n, ∑ i ∈ range 2, T x b * m.γ (i * n + x) (i * n + b) = …
    simp only [sum_comm (s := range n) (t := range 2)]
  rw [e, sum_range_succ, sum_range_one]
  --> ⊢ ∑ a ∈ range n, ∑ b ∈ range n, T a b * m.γ (0 * n + a) (0 * n + b) + ∑ a ∈ range n, ∑ b ∈ range n, T a b * m.γ (1 * n + a) (1 * n + b) ≤ 2 * ∑ a ∈ range n, T a a
  linarith [k 0, k 1]

/-- The G condition. -/
theorem Gc (hn : 0 < n) {Y : ℕ → ℕ → ℝ} (h : psd (n * n + 1) Y) :
    0 ≤ ∑ a ∈ range n, ∑ b ∈ range n, ∑ c ∈ range n, ∑ d ∈ range n, Y (a * n + b + 1) (c * n + d + 1) *
          ((if b = d then g m a c else 0) + G m a d b c) +
        ∑ a ∈ range n, ∑ b ∈ range n, (Y 0 (a * n + b + 1) + Y (a * n + b + 1) 0) * g m a b + Y 0 0 := by
  let w (i : ℕ) : Fock := if i = 0 then m.Ψ else
    ∑ s ∈ range 2, m.c (s * n + (i - 1) % n) (m.a (s * n + (i - 1) / n) m.Ψ)
  have k := Fock.sum_inner_nonneg h w
  --> k : 0 ≤ ∑ i ∈ range (n * n + 1), ∑ j ∈ range (n * n + 1), Y i j * inner ℝ (w i) (w j)
  have w0 : w 0 = m.Ψ := if_pos rfl
  have w1 (a b : ℕ) (hb : b < n) : w (a * n + b + 1) = ∑ s ∈ range 2, m.c (s * n + b) (m.a (s * n + a) m.Ψ) := by
    simp only [w, Nat.add_sub_cancel]
    --> ⊢ (if a * n + b + 1 = 0 then m.Ψ else ∑ x ∈ range 2, (m.c (x * n + (a * n + b) % n)) ((m.a (x * n + (a * n + b) / n)) m.Ψ)) = …
    rw [if_neg (by omega), mul_comm a n, Nat.mul_add_mod, Nat.mod_eq_of_lt hb, Nat.mul_add_div hn,
      Nat.div_eq_of_lt hb, add_zero]
  have i00 : inner ℝ m.Ψ m.Ψ = (1 : ℝ) := m.normal
  have i01 (a b : ℕ) (hb : b < n) : inner ℝ (w 0) (w (a * n + b + 1)) = g m a b := by
    rw [w0, w1 a b hb, inner_sum, g]
    --> ⊢ ∑ i ∈ range 2, inner ℝ m.Ψ ((m.c (i * n + b)) ((m.a (i * n + a)) m.Ψ)) = ∑ s ∈ range 2, m.γ (s * n + a) (s * n + b)
    exact sum_congr rfl fun s _ => by rw [m.adjoint', ← SpinOrbitals.γ, m.γ_comm]
  have i11 (a b c d : ℕ) (hb : b < n) (hd : d < n) : inner ℝ (w (a * n + b + 1)) (w (c * n + d + 1)) =
      (if b = d then g m a c else 0) + G m a d b c := by
    rw [w1 a b hb, w1 c d hd, sum_inner]
    --> ⊢ ∑ i ∈ range 2, inner ℝ ((m.c (i * n + b)) ((m.a (i * n + a)) m.Ψ)) (∑ s ∈ range 2, (m.c (s * n + d)) ((m.a (s * n + c)) m.Ψ)) = …
    simp only [inner_sum, m.G, sum_sub_distrib]
    --> ⊢ ∑ x ∈ range 2, ∑ x_1 ∈ range 2, δ (x * n + b) (x_1 * n + d) * m.γ (x * n + a) (x_1 * n + c) - ∑ x ∈ range 2, ∑ x_1 ∈ range 2, m.Γ (x * n + a) (x_1 * n + d) (x_1 * n + c) (x * n + b) = …
    have e1 : ∑ s ∈ range 2, ∑ t ∈ range 2, δ (s * n + b) (t * n + d) * m.γ (s * n + a) (t * n + c) =
        if b = d then g m a c else 0 := by
      have key (s t : ℕ) : δ (s * n + b) (t * n + d) = if s = t ∧ b = d then 1 else 0 := by
        rw [δ]
        --> ⊢ (if s * n + b = t * n + d then 1 else 0) = if s = t ∧ b = d then 1 else 0
        congr 1
        --> ⊢ (s * n + b = t * n + d) = (s = t ∧ b = d)
        apply propext
        --> ⊢ s * n + b = t * n + d ↔ s = t ∧ b = d
        constructor
        --> ⊢ s * n + b = t * n + d → s = t ∧ b = d
        · intro h
          --> h : s * n + b = t * n + d
          have h1 := congrArg (· % n) h
          --> h1 : (s * n + b) % n = (t * n + d) % n
          have h2 := congrArg (· / n) h
          --> h2 : (s * n + b) / n = (t * n + d) / n
          simp only [mul_comm _ n, Nat.mul_add_mod, Nat.mod_eq_of_lt hb, Nat.mod_eq_of_lt hd, Nat.mul_add_div hn,
            Nat.div_eq_of_lt hb, Nat.div_eq_of_lt hd, add_zero] at h1 h2
          --> h1 : b = d;  h2 : s = t
          exact ⟨h2, h1⟩
        --> ⊢ s = t ∧ b = d → s * n + b = t * n + d
        · rintro ⟨rfl, rfl⟩; /-> hd : b < n  ⊢ s * n + b = s * n + b -/ rfl
      simp only [key, g, sum_range_succ, sum_range_zero]
      --> ⊢ 0 + (0 + (if True ∧ b = d then 1 else 0) * m.γ (0 * n + a) (0 * n + c) + (if 0 = 1 ∧ b = d then 1 else 0) * m.γ (0 * n + a) (1 * n + c)) + (0 + (if 1 = 0 ∧ b = d then 1 else 0) * m.γ (1 * n + a) (0 * n + c) + (if True ∧ b = d then 1 else 0) * m.γ (1 * n + a) (1 * n + c)) = if b = d then 0 + m.γ (0 * n + a) (0 * n + c) + m.γ (1 * n + a) (1 * n + c) else 0
      by_cases hbd : b = d <;> simp [hbd]
    rw [e1, G, sub_eq_add_neg, ← sum_neg_distrib]
    --> ⊢ (if b = d then g m a c else 0) + ∑ x ∈ range 2, -… = (if b = d then g m a c else 0) + ∑ s ∈ range 2, ∑ t ∈ range 2, m.Γ (s * n + a) (t * n + d) (s * n + b) (t * n + c)
    congr 1
    --> ⊢ ∑ x ∈ range 2, -∑ x_1 ∈ range 2, m.Γ (x * n + a) (x_1 * n + d) (x_1 * n + c) (x * n + b) = ∑ s ∈ range 2, ∑ t ∈ range 2, m.Γ (s * n + a) (t * n + d) (s * n + b) (t * n + c)
    refine sum_congr rfl fun s _ => ?_
    --> s : ℕ;  x✝ : s ∈ range 2  ⊢ -∑ x ∈ range 2, m.Γ (s * n + a) (x * n + d) (x * n + c) (s * n + b) = …
    rw [← sum_neg_distrib]
    --> ⊢ ∑ x ∈ range 2, -… = …
    exact sum_congr rfl fun t _ => by rw [m.Γ_swap_right, neg_neg]
  have f (F : ℕ → ℝ) : ∑ p ∈ range (n * n), F (p + 1) = ∑ a ∈ range n, ∑ b ∈ range n, F (a * n + b + 1) := by
    rw [← sum_range_div_mod n n fun a b => F (a * n + b + 1)]
    --> ⊢ ∑ p ∈ range (n * n), F (p + 1) = ∑ p ∈ range (n * n), F (p / n * n + p % n + 1)
    exact sum_congr rfl fun p _ => by rw [Nat.div_add_mod']
  rw [sum_range_succ'] at k
  --> k : 0 ≤ ∑ k ∈ range (n * n), ∑ j ∈ range (n * n + 1), Y (k + 1) j * inner ℝ (w (k + 1)) (w j) + ∑ j ∈ range (n * n + 1), Y 0 j * inner ℝ (w 0) (w j)
  simp only [sum_range_succ' _ (n * n)] at k
  --> k : 0 ≤ ∑ x ∈ range (n * n), (∑ k ∈ range (n * n), Y (x + 1) (k + 1) * inner ℝ (w (x + 1)) (w (k + 1)) + Y (x + 1) 0 * inner ℝ (w (x + 1)) (w 0)) + (∑ k ∈ range (n * n), Y 0 (k + 1) * inner ℝ (w 0) (w (k + 1)) + Y 0 0 * inner ℝ (w 0) (w 0))
  have f2 (i : ℕ) : ∑ p ∈ range (n * n), Y i (p + 1) * inner ℝ (w i) (w (p + 1)) =
      ∑ a ∈ range n, ∑ b ∈ range n, Y i (a * n + b + 1) * inner ℝ (w i) (w (a * n + b + 1)) :=
    f fun j => Y i j * inner ℝ (w i) (w j)
  simp only [f2] at k
  --> k : 0 ≤ ∑ x ∈ range (n * n), (∑ a ∈ range n, ∑ b ∈ range n, Y (x + 1) (a * n + b + 1) * inner ℝ (w (x + 1)) (w (a * n + b + 1)) + …) + (∑ a ∈ range n, ∑ b ∈ range n, Y 0 (a * n + b + 1) * inner ℝ (w 0) (w (a * n + b + 1)) + Y 0 0 * inner ℝ (w 0) (w 0))
  rw [f fun i => ∑ a ∈ range n, ∑ b ∈ range n, Y i (a * n + b + 1) * inner ℝ (w i) (w (a * n + b + 1)) +
    Y i 0 * inner ℝ (w i) (w 0)] at k
  --> k : 0 ≤ ∑ a ∈ range n, ∑ b ∈ range n, (∑ a_1 ∈ range n, ∑ b_1 ∈ range n, Y (a * n + b + 1) (a_1 * n + b_1 + 1) * inner ℝ (w (a * n + b + 1)) (w (a_1 * n + b_1 + 1)) + Y (a * n + b + 1) 0 * inner ℝ (w (a * n + b + 1)) (w 0)) + …
  refine k.trans_eq ?_
  --> ⊢ ∑ a ∈ range n, ∑ b ∈ range n, (∑ a_1 ∈ range n, ∑ b_1 ∈ range n, Y (a * n + b + 1) (a_1 * n + b_1 + 1) * inner ℝ (w (a * n + b + 1)) (w (a_1 * n + b_1 + 1)) + Y (a * n + b + 1) 0 * inner ℝ (w (a * n + b + 1)) (w 0)) + (∑ a ∈ range n, ∑ b ∈ range n, Y 0 (a * n + b + 1) * inner ℝ (w 0) (w (a * n + b + 1)) + Y 0 0 * inner ℝ (w 0) (w 0)) = …
  simp only [sum_add_distrib]
  --> ⊢ ∑ x ∈ range n, ∑ x_1 ∈ range n, ∑ a ∈ range n, ∑ b ∈ range n, Y (x * n + x_1 + 1) (a * n + b + 1) * inner ℝ (w (x * n + x_1 + 1)) (w (a * n + b + 1)) + ∑ x ∈ range n, ∑ x_1 ∈ range n, Y (x * n + x_1 + 1) 0 * inner ℝ (w (x * n + x_1 + 1)) (w 0) + … = …
  have s1 : ∑ a ∈ range n, ∑ b ∈ range n, ∑ c ∈ range n, ∑ d ∈ range n,
      Y (a * n + b + 1) (c * n + d + 1) * inner ℝ (w (a * n + b + 1)) (w (c * n + d + 1)) =
      ∑ a ∈ range n, ∑ b ∈ range n, ∑ c ∈ range n, ∑ d ∈ range n, Y (a * n + b + 1) (c * n + d + 1) *
          ((if b = d then g m a c else 0) + G m a d b c) :=
    sum_congr rfl fun a _ => sum_congr rfl fun b hb => sum_congr rfl fun c _ => sum_congr rfl fun d hd => by
      --> a : ℕ;  x✝¹ : a ∈ range n;  b : ℕ;  hb : b ∈ range n;  c : ℕ;  x✝ : c ∈ range n;  d : ℕ
      --> hd : d ∈ range n
      --> ⊢ Y (a * n + b + 1) (c * n + d + 1) * inner ℝ (w (a * n + b + 1)) (w (c * n + d + 1)) = …
      rw [i11 a b c d (mem_range.1 hb) (mem_range.1 hd)]
  have s2 : ∑ a ∈ range n, ∑ b ∈ range n, Y (a * n + b + 1) 0 * inner ℝ (w (a * n + b + 1)) (w 0) =
      ∑ a ∈ range n, ∑ b ∈ range n, Y (a * n + b + 1) 0 * g m a b :=
    sum_congr rfl fun a _ => sum_congr rfl fun b hb => by rw [real_inner_comm, i01 a b (mem_range.1 hb)]
  have s3 : ∑ a ∈ range n, ∑ b ∈ range n, Y 0 (a * n + b + 1) * inner ℝ (w 0) (w (a * n + b + 1)) =
      ∑ a ∈ range n, ∑ b ∈ range n, Y 0 (a * n + b + 1) * g m a b :=
    sum_congr rfl fun a _ => sum_congr rfl fun b hb => by rw [i01 a b (mem_range.1 hb)]
  rw [s1, s2, s3, w0, i00]
  --> ⊢ … + ∑ a ∈ range n, ∑ b ∈ range n, Y (a * n + b + 1) 0 * g m a b + (∑ a ∈ range n, ∑ b ∈ range n, Y 0 (a * n + b + 1) * g m a b + Y 0 0 * 1) = ∑ a ∈ range n, ∑ b ∈ range n, ∑ c ∈ range n, ∑ d ∈ range n, Y (a * n + b + 1) (c * n + d + 1) * ((if b = d then g m a c else 0) + G m a d b c) + … + Y 0 0
  simp only [add_mul, sum_add_distrib]
  --> ⊢ … = … + (∑ a ∈ range n, ∑ b ∈ range n, Y 0 (a * n + b + 1) * g m a b + ∑ a ∈ range n, ∑ b ∈ range n, Y (a * n + b + 1) 0 * g m a b) + Y 0 0
  ring
end Fin2
end
end

-- Module OneBody
def OneBody.Facts : Prop :=
  (((0 : ℝ) < Numerics.«ob_a») ∧ (((0 : ℝ) ≤ Numerics.«ob_B») ∧ (Numerics.«ob_e» ≤ Numerics.«ob_top»))) ∧
  (∀ «j» : ℕ, «j» < Numerics.«ob_J» → ((0 : ℝ) ≤ (Numerics.«ob_s» «j»))) ∧
  (∀ «t» : ℕ, «t» < (Numerics.«ob_L» + (1 : ℕ)) → ((0 : ℝ) ≤ (Numerics.«ob_b» «t»))) ∧
  … (the rest restates the numerics in Lean)
section
/-! A lower bound on the energy of noninteracting fermions in a radial potential. -/
noncomputable section
namespace OneBody
open QM Finset Numerics MeasureTheory

def U (r : ℝ) : ℝ := ob_A * r ^ 2 + ∑ j ∈ range ob_J, ob_c j * Real.exp (-ob_s j * r ^ 2)
def q (r : ℝ) : ℝ := ∑ t ∈ range (ob_L + 1), ob_k t * Real.exp (-ob_b t * r ^ 2)

theorem minorant_sq {r₀ : ℝ} {n : ℕ} (c : ℝ) (hc : 0 ≤ c) :
    Minorant r₀ n (fun x => c * x ^ 2) (ob_below_sq c n) := by
  have := minorant_of_derivs (r₀ := r₀) (n := n)
    (fun k s => if k = 0 then c * s else if k = 1 then c else 0)
    (fun k s => if k = 0 then c * s else if k = 1 then c else 0)
    (fun k s _ => by
      --> k : ℕ;  s : ℝ;  x✝ : r₀ ^ 2 ≤ s
      --> ⊢ HasDerivAt (fun s => if k = 0 then c * s else if k = 1 then c else 0) (if k + 1 = 0 then c * s else if k + 1 = 1 then c else 0) s
      rcases k with _ | _ | k
      --> ⊢ HasDerivAt (fun s => if 0 = 0 then c * s else if 0 = 1 then c else 0) (if 0 + 1 = 0 then c * s else if 0 + 1 = 1 then c else 0) s
      · simpa using (hasDerivAt_id s).const_mul c
      --> ⊢ HasDerivAt (fun s => if 0 + 1 = 0 then c * s else if 0 + 1 = 1 then c else 0) (if 0 + 1 + 1 = 0 then c * s else if 0 + 1 + 1 = 1 then c else 0) s
      · simpa using hasDerivAt_const s c
      --> ⊢ HasDerivAt (fun s => if k + 1 + 1 = 0 then c * s else if k + 1 + 1 = 1 then c else 0) (if k + 1 + 1 + 1 = 0 then c * s else if k + 1 + 1 + 1 = 1 then c else 0) s
      · simpa using hasDerivAt_const s (0 : ℝ))
    (fun k s t _ h => by
      --> k : ℕ;  s t : ℝ;  x✝ : r₀ ^ 2 ≤ s;  h : s ≤ t
      --> ⊢ (if k = 0 then c * s else if k = 1 then c else 0) ≤ if k = 0 then c * t else if k = 1 then c else 0
      rcases k with _ | _ | k
      --> ⊢ (if 0 = 0 then c * s else if 0 = 1 then c else 0) ≤ if 0 = 0 then c * t else if 0 = 1 then c else 0
      · simpa using mul_le_mul_of_nonneg_left h hc
      --> ⊢ (if 0 + 1 = 0 then c * s else if 0 + 1 = 1 then c else 0) ≤ if 0 + 1 = 0 then c * t else if 0 + 1 = 1 then c else 0
      · simp
      --> ⊢ (if k + 1 + 1 = 0 then c * s else if k + 1 + 1 = 1 then c else 0) ≤ if k + 1 + 1 = 0 then c * t else if k + 1 + 1 = 1 then c else 0
      · simp)
  --> this : Minorant r₀ n (fun x => if 0 = 0 then c * x ^ 2 else if 0 = 1 then c else 0) fun r R k => qm_cell n r R k (if k = 0 then c * r ^ 2 else if k = 1 then c else 0) (if k = 0 then c * r ^ 2 else if k = 1 then c else 0)
  have e : (fun (r R : ℝ) (k : ℕ) => qm_cell n r R k (if k = 0 then c * r ^ 2 else if k = 1 then c else 0)
      (if k = 0 then c * r ^ 2 else if k = 1 then c else 0)) = ob_below_sq c n := by
    funext r R k; /-> r R : ℝ;  k : ℕ  ⊢ … = ob_below_sq c n r R k -/ rfl
  rw [← e]
  --> ⊢ Minorant r₀ n (fun x => c * x ^ 2) fun r R k => qm_cell n r R k (if k = 0 then c * r ^ 2 else if k = 1 then c else 0) (if k = 0 then c * r ^ 2 else if k = 1 then c else 0)
  simpa using this

theorem minorant_const {r₀ : ℝ} {n : ℕ} (c : ℝ) : Minorant r₀ n (fun _ => c) (ob_below_const c n) := by
  have := minorant_of_derivs (r₀ := r₀) (n := n)
    (fun k _ => if k = 0 then c else 0) (fun k _ => if k = 0 then c else 0)
    (fun k s _ => by
      --> k : ℕ;  s : ℝ;  x✝ : r₀ ^ 2 ≤ s
      --> ⊢ HasDerivAt (fun x => if k = 0 then c else 0) (if k + 1 = 0 then c else 0) s
      rcases k with _ | k
      --> ⊢ HasDerivAt (fun x => if 0 = 0 then c else 0) (if 0 + 1 = 0 then c else 0) s
      · simpa using hasDerivAt_const s c
      --> ⊢ HasDerivAt (fun x => if k + 1 = 0 then c else 0) (if k + 1 + 1 = 0 then c else 0) s
      · simpa using hasDerivAt_const s (0 : ℝ))
    (fun k s t _ _ => le_rfl)
  --> this : Minorant r₀ n (fun x => if 0 = 0 then c else 0) fun r R k => qm_cell n r R k (if k = 0 then c else 0) (if k = 0 then c else 0)
  have e : (fun (r R : ℝ) (k : ℕ) => qm_cell n r R k (if k = 0 then c else 0) (if k = 0 then c else 0)) =
      ob_below_const c n := by
    funext r R k; /-> r R : ℝ;  k : ℕ  ⊢ qm_cell n r R k (if k = 0 then c else 0) (if k = 0 then c else 0) = ob_below_const c n r R k -/ rfl
  rw [← e]
  --> ⊢ Minorant r₀ n (fun x => c) fun r R k => qm_cell n r R k (if k = 0 then c else 0) (if k = 0 then c else 0)
  simpa using this

/-- The quantum numbers of function `i`. -/
def d (i : ℕ) : Fin 3 → ℕ := fun k => ob_d i k
def φ (i : ℕ) : Space → ℝ := oscillatorState (fun _ => ob_a) 0 (d i)

theorem d_inj {i j : ℕ} (hi : i < ob_N) (hj : j < ob_N) (h : d i = d j) : i = j := by
  have h0 := congrFun h 0
  --> h0 : d i 0 = d j 0
  have h1 := congrFun h 1
  --> h1 : d i 1 = d j 1
  have h2 := congrFun h 2
  --> h2 : d i 2 = d j 2
  simp only [d, ob_d, ob_n, ob_N] at *
  --> hi : i < 343;  hj : j < 343
  --> h0 : (if ↑0 = 0 then i / 7 / 7 else if ↑0 = 1 then i / 7 % 7 else i % 7) = if ↑0 = 0 then j / 7 / 7 else if ↑0 = 1 then j / 7 % 7 else j % 7
  --> h1 : (if ↑1 = 0 then i / 7 / 7 else if ↑1 = 1 then i / 7 % 7 else i % 7) = if ↑1 = 0 then j / 7 / 7 else if ↑1 = 1 then j / 7 % 7 else j % 7
  --> h2 : (if ↑2 = 0 then i / 7 / 7 else if ↑2 = 1 then i / 7 % 7 else i % 7) = if ↑2 = 0 then j / 7 / 7 else if ↑2 = 1 then j / 7 % 7 else j % 7
  simp at h0 h1 h2
  --> h0 : i / 7 / 7 = j / 7 / 7;  h1 : i / 7 % 7 = j / 7 % 7;  h2 : i % 7 = j % 7
  omega

theorem φ_orth {i j : ℕ} (ha : 0 < ob_a) (hi : i < ob_N) (hj : j < ob_N) :
    ∫ x, φ i x * φ j x = if i = j then 1 else 0 := by
  rw [φ, φ, integral_oscillatorState_mul (fun _ => ha)]
  --> ⊢ (if d i = d j then 1 else 0) = if i = j then 1 else 0
  by_cases h : i = j
  --> h : i = j
  · simp [h]
  --> h : ¬i = j
  · rw [if_neg h, if_neg fun h' => h (d_inj hi hj h')]

theorem mode_integral (ha : 0 < ob_a) {t : ℕ} (hb : 0 ≤ ob_b t) (m n : ℕ) :
    ∫ x, Real.exp (-ob_b t * x ^ 2) * (oscillatorMode ob_a 0 m x * oscillatorMode ob_a 0 n x) = ob_I t m n := by
  have key (x : ℝ) : Real.exp (-ob_b t * x ^ 2) * (oscillatorMode ob_a 0 m x * oscillatorMode ob_a 0 n x) =
      ∑ i ∈ range (m + 1), ∑ j ∈ range (n + 1), qm_oscillator ob_a m i * qm_oscillator ob_a n j *
        (Gaussian.line ((ob_a + ob_b t) / 2) 0 i x * Gaussian.line ((ob_a + ob_b t) / 2) 0 j x) := by
    rw [oscillatorMode_eq, oscillatorMode_eq, sum_mul_sum, mul_sum]
    --> ⊢ ∑ i ∈ range (m + 1), Real.exp (-ob_b t * x ^ 2) * ∑ j ∈ range (n + 1), qm_oscillator ob_a m i * ((x - 0) ^ i * Real.exp (-(ob_a / 2) * (x - 0) ^ 2)) * (qm_oscillator ob_a n j * ((x - 0) ^ j * Real.exp (-(ob_a / 2) * (x - 0) ^ 2))) = …
    refine sum_congr rfl fun i _ => ?_
    --> i : ℕ;  x✝ : i ∈ range (m + 1)
    --> ⊢ Real.exp (-ob_b t * x ^ 2) * ∑ j ∈ range (n + 1), qm_oscillator ob_a m i * ((x - 0) ^ i * Real.exp (-(ob_a / 2) * (x - 0) ^ 2)) * (qm_oscillator ob_a n j * ((x - 0) ^ j * Real.exp (-(ob_a / 2) * (x - 0) ^ 2))) = ∑ j ∈ range (n + 1), qm_oscillator ob_a m i * qm_oscillator ob_a n j * (Gaussian.line ((ob_a + ob_b t) / 2) 0 i x * Gaussian.line ((ob_a + ob_b t) / 2) 0 j x)
    rw [mul_sum]
    --> ⊢ ∑ i_1 ∈ range (n + 1), Real.exp (-ob_b t * x ^ 2) * (… * (qm_oscillator ob_a n i_1 * ((x - 0) ^ i_1 * …))) = …
    refine sum_congr rfl fun j _ => ?_
    --> j : ℕ;  x✝ : j ∈ range (n + 1)
    --> ⊢ Real.exp (-ob_b t * x ^ 2) * (… * (qm_oscillator ob_a n j * ((x - 0) ^ j * …))) = …
    simp only [Gaussian.line, sub_zero]
    --> ⊢ Real.exp (-ob_b t * x ^ 2) * (qm_oscillator ob_a m i * (x ^ i * Real.exp (-(ob_a / 2) * x ^ 2)) * (qm_oscillator ob_a n j * (x ^ j * Real.exp (-(ob_a / 2) * x ^ 2)))) = … * (x ^ i * Real.exp (-((ob_a + ob_b t) / 2) * x ^ 2) * (x ^ j * Real.exp (-((ob_a + ob_b t) / 2) * x ^ 2)))
    have : Real.exp (-((ob_a + ob_b t) / 2) * x ^ 2) * Real.exp (-((ob_a + ob_b t) / 2) * x ^ 2) =
        Real.exp (-ob_b t * x ^ 2) * (Real.exp (-(ob_a / 2) * x ^ 2) * Real.exp (-(ob_a / 2) * x ^ 2)) := by
      simp only [← Real.exp_add]; congr 1; /-> ⊢ -((ob_a + ob_b t) / 2) * x ^ 2 + -((ob_a + ob_b t) / 2) * x ^ 2 = -ob_b t * x ^ 2 + (-(ob_a / 2) * x ^ 2 + -(ob_a / 2) * x ^ 2) -/ ring
    linear_combination (-(qm_oscillator ob_a m i * qm_oscillator ob_a n j * x ^ i * x ^ j)) * this
  have hp : 0 < (ob_a + ob_b t) / 2 + (ob_a + ob_b t) / 2 := by linarith
  simp only [key]
  --> ⊢ ∫ (x : ℝ), ∑ i ∈ range (m + 1), ∑ j ∈ range (n + 1), qm_oscillator ob_a m i * qm_oscillator ob_a n j * (Gaussian.line ((ob_a + ob_b t) / 2) 0 i x * Gaussian.line ((ob_a + ob_b t) / 2) 0 j x) = ob_I t m n
  rw [integral_finsetSum _ fun i _ => integrable_finsetSum _ fun j _ =>
    (Gaussian.integrable_line_mul hp).const_mul _]
  --> ⊢ ∑ i ∈ range (m + 1), ∫ (a : ℝ), ∑ i_1 ∈ range (n + 1), qm_oscillator ob_a m i * qm_oscillator ob_a n i_1 * (Gaussian.line ((ob_a + ob_b t) / 2) 0 i a * Gaussian.line ((ob_a + ob_b t) / 2) 0 i_1 a) = ob_I t m n
  refine sum_congr rfl fun i _ => ?_
  --> i : ℕ;  x✝ : i ∈ range (m + 1)
  --> ⊢ … = ∑ j ∈ range (n + 1), qm_oscillator ob_a m i * qm_oscillator ob_a n j * qm_overlap ((ob_a + ob_b t) / 2) 0 i ((ob_a + ob_b t) / 2) 0 j
  rw [integral_finsetSum _ fun j _ => (Gaussian.integrable_line_mul hp).const_mul _]
  --> ⊢ ∑ i_1 ∈ range (n + 1), ∫ (a : ℝ), … = …
  exact sum_congr rfl fun j _ => by rw [integral_const_mul, Gaussian.line_overlap hp]

theorem gauss_integral (ha : 0 < ob_a) {t : ℕ} (hb : 0 ≤ ob_b t) (i j : ℕ) :
    ∫ x : Space, Real.exp (-ob_b t * ‖x‖ ^ 2) * (φ i x * φ j x) =
      ob_I t (ob_d i 0) (ob_d j 0) * ob_I t (ob_d i 1) (ob_d j 1) * ob_I t (ob_d i 2) (ob_d j 2) := by
  let F (k : Fin 3) (s : ℝ) : ℝ :=
    Real.exp (-ob_b t * s ^ 2) * (oscillatorMode ob_a 0 (d i k) s * oscillatorMode ob_a 0 (d j k) s)
  have key (x : Space) : Real.exp (-ob_b t * ‖x‖ ^ 2) * (φ i x * φ j x) = ∏ k, F k (x k) := by
    simp only [F, HermiteGaussian.exp_norm_sq, φ, oscillatorState, prod_mul_distrib, PiLp.zero_apply]
  have h := HermiteGaussian.integral_prod_coord F
  --> h : ∫ (x : Space), ∏ k, F k (x.ofLp k) = ∏ k, ∫ (x : ℝ), F k x
  rw [integral_congr_ae (.of_forall key)]
  --> ⊢ ∫ (a : Space), ∏ k, F k (a.ofLp k) = …
  refine h.trans ?_
  --> ⊢ ∏ k, ∫ (x : ℝ), F k x = …
  simp only [F, mode_integral ha hb, Fin.prod_univ_three, d]
  --> ⊢ ob_I t (ob_d i ↑0) (ob_d j ↑0) * ob_I t (ob_d i ↑1) (ob_d j ↑1) * ob_I t (ob_d i ↑2) (ob_d j ↑2) = …
  rfl

theorem integrable_q (ha : 0 < ob_a) (hb : ∀ t < ob_L + 1, 0 ≤ ob_b t) (i j : ℕ) :
    Integrable fun x : Space => q ‖x‖ * (φ i x * φ j x) := by
  have hφ (i) : Trial (φ i) := trial_oscillatorState (fun _ => ha) _ _
  have h1 : Integrable fun x => φ i x * φ j x := by have := hφ i; have := hφ j; /-> this✝ : Trial (φ i);  this : Trial (φ j) -/ fun_prop
  refine h1.bdd_mul (c := ∑ t ∈ range (ob_L + 1), |ob_k t|) (by unfold q; fun_prop) (.of_forall fun x => ?_)
  --> x : Space  ⊢ ‖q ‖x‖‖ ≤ ∑ t ∈ range (ob_L + 1), |ob_k t|
  refine (norm_sum_le _ _).trans (sum_le_sum fun t ht => ?_)
  --> t : ℕ;  ht : t ∈ range (ob_L + 1)  ⊢ ‖ob_k t * Real.exp (-ob_b t * ‖x‖ ^ 2)‖ ≤ |ob_k t|
  rw [Real.norm_eq_abs, abs_mul, abs_of_pos (Real.exp_pos _)]
  --> ⊢ |ob_k t| * Real.exp (-ob_b t * ‖x‖ ^ 2) ≤ |ob_k t|
  exact mul_le_of_le_one_right (abs_nonneg _)
    (Real.exp_le_one_iff.2 (by nlinarith [hb t (mem_range.1 ht), sq_nonneg ‖x‖]))

theorem q_integral (ha : 0 < ob_a) (hb : ∀ t < ob_L + 1, 0 ≤ ob_b t) (i j : ℕ) :
    ∫ x : Space, q ‖x‖ * (φ i x * φ j x) = ob_G i j := by
  have hφ (i) : Trial (φ i) := trial_oscillatorState (fun _ => ha) _ _
  have int (t) (ht : t ∈ range (ob_L + 1)) :
      Integrable fun x : Space => ob_k t * (Real.exp (-ob_b t * ‖x‖ ^ 2) * (φ i x * φ j x)) := by
    refine Integrable.const_mul ?_ _
    --> ⊢ Integrable (fun x => Real.exp (-ob_b t * ‖x‖ ^ 2) * (φ i x * φ j x)) volume
    have h1 : Integrable fun x => φ i x * φ j x := by have := hφ i; have := hφ j; fun_prop
    refine h1.bdd_mul (c := 1) (by fun_prop) (.of_forall fun x => ?_)
    --> x : Space  ⊢ ‖Real.exp (-ob_b t * ‖x‖ ^ 2)‖ ≤ 1
    rw [Real.norm_eq_abs, abs_of_pos (Real.exp_pos _)]
    --> ⊢ Real.exp (-ob_b t * ‖x‖ ^ 2) ≤ 1
    exact Real.exp_le_one_iff.2 (by nlinarith [hb t (mem_range.1 ht), sq_nonneg ‖x‖])
  simp only [q, sum_mul, mul_assoc]
  --> ⊢ ∫ (x : Space), ∑ x_1 ∈ range (ob_L + 1), ob_k x_1 * (Real.exp (-ob_b x_1 * ‖x‖ ^ 2) * (φ i x * φ j x)) = ob_G i j
  rw [integral_finsetSum _ int]
  --> ⊢ ∑ i_1 ∈ range (ob_L + 1), ∫ (a : Space), ob_k i_1 * (Real.exp (-ob_b i_1 * ‖a‖ ^ 2) * (φ i a * φ j a)) = ob_G i j
  exact sum_congr rfl fun t ht => by rw [integral_const_mul, gauss_integral ha (hb t (mem_range.1 ht))]

theorem shells_sum (b : ℕ → ℝ) (F : (Fin 3 → ℕ) → ℝ) (hF : ∀ i < ob_N, F (d i) = b i) :
    ∑ m ∈ shellsBelow ob_n, ob_a * (ob_n - m 0 - m 1 - m 2) * F m =
      ∑ i ∈ range ob_N, ob_a * ((ob_n - ob_d i 0 - ob_d i 1 - ob_d i 2 : ℕ) : ℝ) * b i := by
  have e : ∑ i ∈ range ob_N, ob_a * ((ob_n - ob_d i 0 - ob_d i 1 - ob_d i 2 : ℕ) : ℝ) * b i =
      ∑ i ∈ range ob_N with ob_d i 0 + ob_d i 1 + ob_d i 2 < ob_n,
        ob_a * ((ob_n - ob_d i 0 - ob_d i 1 - ob_d i 2 : ℕ) : ℝ) * b i := by
    refine (sum_filter_of_ne fun i _ h => ?_).symm
    --> i : ℕ;  x✝ : i ∈ range ob_N;  h : ob_a * ↑(ob_n - ob_d i 0 - ob_d i 1 - ob_d i 2) * b i ≠ 0
    --> ⊢ ob_d i 0 + ob_d i 1 + ob_d i 2 < ob_n
    by_contra h'
    --> h' : ¬ob_d i 0 + ob_d i 1 + ob_d i 2 < ob_n  ⊢ False
    exact h (by rw [show ob_n - ob_d i 0 - ob_d i 1 - ob_d i 2 = 0 by omega]; /-> ⊢ ob_a * ↑0 * b i = 0 -/ simp)
  rw [e]
  --> ⊢ … = ∑ i ∈ range ob_N with ob_d i 0 + ob_d i 1 + ob_d i 2 < ob_n, …
  refine sum_nbij' (fun m => (m 0 * 7 + m 1) * 7 + m 2) d ?_ ?_ ?_ ?_ ?_
  --> ⊢ ∀ a ∈ shellsBelow ob_n, (a 0 * 7 + a 1) * 7 + a 2 ∈ {i ∈ range ob_N | ob_d i 0 + ob_d i 1 + ob_d i 2 < ob_n}
  · intro m hm
    --> m : Fin 3 → ℕ;  hm : m ∈ shellsBelow ob_n
    --> ⊢ (m 0 * 7 + m 1) * 7 + m 2 ∈ {i ∈ range ob_N | ob_d i 0 + ob_d i 1 + ob_d i 2 < ob_n}
    rw [mem_shellsBelow] at hm
    --> hm : m 0 + m 1 + m 2 < ob_n
    simp only [mem_filter, mem_range, ob_d, ob_n, ob_N] at *
    --> hF : ∀ i < 343, F (d i) = b i;  hm : m 0 + m 1 + m 2 < 7  ⊢ (long)
    simp
    --> ⊢ (m 0 * 7 + m 1) * 7 + m 2 < 343 ∧ ((m 0 * 7 + m 1) * 7 + m 2) / 7 / 7 + ((m 0 * 7 + m 1) * 7 + m 2) / 7 % 7 + m 2 % 7 < 7
    omega
  --> ⊢ ∀ a ∈ {i ∈ range ob_N | ob_d i 0 + ob_d i 1 + ob_d i 2 < ob_n}, d a ∈ shellsBelow ob_n
  · intro i hi
    --> i : ℕ;  hi : i ∈ {i ∈ range ob_N | ob_d i 0 + ob_d i 1 + ob_d i 2 < ob_n}  ⊢ d i ∈ shellsBelow ob_n
    simp only [mem_filter, mem_range] at hi
    --> hi : i < ob_N ∧ ob_d i 0 + ob_d i 1 + ob_d i 2 < ob_n
    rw [mem_shellsBelow]
    --> ⊢ d i 0 + d i 1 + d i 2 < ob_n
    simpa [d] using hi.2
  --> ⊢ ∀ a ∈ shellsBelow ob_n, d ((a 0 * 7 + a 1) * 7 + a 2) = a
  · intro m hm
    --> m : Fin 3 → ℕ;  hm : m ∈ shellsBelow ob_n  ⊢ d ((m 0 * 7 + m 1) * 7 + m 2) = m
    rw [mem_shellsBelow] at hm
    --> hm : m 0 + m 1 + m 2 < ob_n
    ext k
    --> k : Fin 3  ⊢ d ((m 0 * 7 + m 1) * 7 + m 2) k = m k
    simp only [ob_n] at hm
    --> hm : m 0 + m 1 + m 2 < 7
    fin_cases k <;> simp [d, ob_d, ob_n] <;> omega
  --> ⊢ ∀ a ∈ {i ∈ range ob_N | ob_d i 0 + ob_d i 1 + ob_d i 2 < ob_n}, (d a 0 * 7 + d a 1) * 7 + d a 2 = a
  · intro i hi
    --> i : ℕ;  hi : i ∈ {i ∈ range ob_N | ob_d i 0 + ob_d i 1 + ob_d i 2 < ob_n}
    --> ⊢ (d i 0 * 7 + d i 1) * 7 + d i 2 = i
    simp only [mem_filter, mem_range, ob_N] at hi
    --> hi : i < 343 ∧ ob_d i 0 + ob_d i 1 + ob_d i 2 < ob_n
    simp [d, ob_d, ob_n]
    --> ⊢ (i / 7 / 7 * 7 + i / 7 % 7) * 7 + i % 7 = i
    omega
  --> ⊢ ∀ a ∈ shellsBelow ob_n, ob_a * (↑ob_n - ↑(a 0) - ↑(a 1) - ↑(a 2)) * F a = ob_a * ↑(ob_n - ob_d ((a 0 * 7 + a 1) * 7 + a 2) 0 - ob_d ((a 0 * 7 + a 1) * 7 + a 2) 1 - ob_d ((a 0 * 7 + a 1) * 7 + a 2) 2) * b ((a 0 * 7 + a 1) * 7 + a 2)
  · intro m hm
    --> m : Fin 3 → ℕ;  hm : m ∈ shellsBelow ob_n
    --> ⊢ ob_a * (↑ob_n - ↑(m 0) - ↑(m 1) - ↑(m 2)) * F m = ob_a * ↑(ob_n - ob_d ((m 0 * 7 + m 1) * 7 + m 2) 0 - ob_d ((m 0 * 7 + m 1) * 7 + m 2) 1 - ob_d ((m 0 * 7 + m 1) * 7 + m 2) 2) * b ((m 0 * 7 + m 1) * 7 + m 2)
    rw [mem_shellsBelow] at hm
    --> hm : m 0 + m 1 + m 2 < ob_n
    have hd : d ((m 0 * 7 + m 1) * 7 + m 2) = m := by
      ext k
      --> k : Fin 3  ⊢ d ((m 0 * 7 + m 1) * 7 + m 2) k = m k
      simp only [ob_n] at hm
      --> hm : m 0 + m 1 + m 2 < 7
      fin_cases k <;> simp [d, ob_d, ob_n] <;> omega
    have h0 := congrFun hd 0
    --> h0 : d ((m 0 * 7 + m 1) * 7 + m 2) 0 = m 0
    have h1 := congrFun hd 1
    --> h1 : d ((m 0 * 7 + m 1) * 7 + m 2) 1 = m 1
    have h2 := congrFun hd 2
    --> h2 : d ((m 0 * 7 + m 1) * 7 + m 2) 2 = m 2
    simp only [d] at h0 h1 h2
    --> h0 : ob_d ((m 0 * 7 + m 1) * 7 + m 2) ↑0 = m 0;  h1 : ob_d ((m 0 * 7 + m 1) * 7 + m 2) ↑1 = m 1
    --> h2 : ob_d ((m 0 * 7 + m 1) * 7 + m 2) ↑2 = m 2
    have hN : (m 0 * 7 + m 1) * 7 + m 2 < ob_N := by simp only [ob_n, ob_N] at *; /-> hF : ∀ i < 343, F (d i) = b i;  e : ∑ i ∈ range 343, ob_a * ↑(7 - ob_d i 0 - ob_d i 1 - ob_d i 2) * b i = ∑ i ∈ range 343 with ob_d i 0 + ob_d i 1 + ob_d i 2 < 7, ob_a * ↑(7 - ob_d i 0 - ob_d i 1 - ob_d i 2) * b i;  hm : m 0 + m 1 + m 2 < 7  ⊢ (m 0 * 7 + m 1) * 7 + m 2 < 343 -/ omega
    rw [← hF _ hN, hd]
    --> ⊢ ob_a * (↑ob_n - ↑(m 0) - ↑(m 1) - ↑(m 2)) * F m = ob_a * ↑(ob_n - ob_d ((m 0 * 7 + m 1) * 7 + m 2) 0 - ob_d ((m 0 * 7 + m 1) * 7 + m 2) 1 - ob_d ((m 0 * 7 + m 1) * 7 + m 2) 2) * F m
    have h0' : ob_d ((m 0 * 7 + m 1) * 7 + m 2) 0 = m 0 := h0
    have h1' : ob_d ((m 0 * 7 + m 1) * 7 + m 2) 1 = m 1 := h1
    have h2' : ob_d ((m 0 * 7 + m 1) * 7 + m 2) 2 = m 2 := h2
    rw [h0', h1', h2', Nat.cast_sub (by omega), Nat.cast_sub (by omega), Nat.cast_sub (by omega)]

theorem q_pos (h : Facts) {x : ℝ} (hx : 0 < x) : 0.001 ≤ q x := by
  obtain ⟨-, hs, hb, ⟨g0, gm⟩, ⟨hk, hbr⟩, -, check, -⟩ := h
  --> hs : ∀ j < ob_J, 0 ≤ ob_s j;  hb : ∀ t < ob_L + 1, 0 ≤ ob_b t;  g0 : ob_g 0 = 0
  --> gm : ob_g ob_cells = 0;  hk : 0 ≤ ob_k 0;  hbr : ∀ t < ob_L, 0 < ob_br (t + 1)
  --> check : ∀ i < ob_cells, 1e-3 ≤ ob_Q (ob_g i) (ob_g (i + 1)) 0 + ∑ k ∈ range ob_deg, min 0 (ob_Q (ob_g i) (ob_g (i + 1)) (k + 1))
  have m : Minorant (ob_g 0) ob_deg _ ob_Q := (minorant_const (ob_k 0)).add
    (.sum fun t ht => minorant_gaussian (ob_k (t + 1)) (hbr t ht).le)
  --> m : Minorant (ob_g 0) ob_deg (fun x => ob_k 0 + ∑ j ∈ range ob_L, ob_k (j + 1) * Real.exp (-ob_br (j + 1) * x ^ 2)) ob_Q
  refine (m.le check (by decide) g0.ge hx (g0.trans_le hx.le) (.inl gm)).trans_eq ?_
  --> ⊢ ob_k 0 + ∑ j ∈ range ob_L, ob_k (j + 1) * Real.exp (-ob_br (j + 1) * x ^ 2) = q x
  rw [q, sum_range_succ', add_comm]
  --> ⊢ … + ob_k 0 = ∑ k ∈ range ob_L, ob_k (k + 1) * Real.exp (-ob_b (k + 1) * x ^ 2) + ob_k 0 * Real.exp (-ob_b 0 * x ^ 2)
  congr 1
  --> ⊢ ob_k 0 = ob_k 0 * Real.exp (-ob_b 0 * x ^ 2)
  rw [show ob_b 0 = 0 from if_pos rfl]
  --> ⊢ ob_k 0 = ob_k 0 * Real.exp (-0 * x ^ 2)
  simp

theorem product (h : Facts) {x : ℝ} (hx : 0 < x) : 1 ≤ (U x - ob_a ^ 2 / 2 * x ^ 2 + ob_mu) * q x := by
  obtain ⟨⟨ha, hB, he⟩, hs, hb, ⟨g0, gm⟩, ⟨hk, hbr⟩, check, -⟩ := h
  --> ha : 0 < ob_a;  hB : 0 ≤ ob_B;  he : ob_e ≤ ob_top;  hs : ∀ j < ob_J, 0 ≤ ob_s j
  --> hb : ∀ t < ob_L + 1, 0 ≤ ob_b t;  g0 : ob_g 0 = 0;  gm : ob_g ob_cells = 0;  hk : 0 ≤ ob_k 0
  --> hbr : ∀ t < ob_L, 0 < ob_br (t + 1)
  --> check : ∀ i < ob_cells, 1 ≤ ob_P (ob_g i) (ob_g (i + 1)) 0 + ∑ k ∈ range ob_deg, min 0 (ob_P (ob_g i) (ob_g (i + 1)) (k + 1))
  have m := ((minorant_sq (r₀ := ob_g 0) (n := ob_deg) (ob_B * ob_k 0) (mul_nonneg hB hk)).add
    (.sum fun t ht => minorant_shell (ob_B * ob_k (t + 1)) (hbr t ht))).add
    (.sum (J := ob_L + 1) fun t ht => (minorant_gaussian (ob_mu * ob_k t) (hb t ht)).add
      (.sum (J := ob_J) fun j hj => minorant_gaussian (ob_c j * ob_k t) (add_nonneg (hs j hj) (hb t ht))))
  refine (m.le (P := ob_P) check (by decide) g0.ge hx (g0.trans_le hx.le) (.inl gm)).trans_eq ?_
  --> ⊢ ob_B * ob_k 0 * x ^ 2 + ∑ j ∈ range ob_L, ob_B * ob_k (j + 1) * x ^ 2 * Real.exp (-ob_br (j + 1) * x ^ 2) + ∑ j ∈ range (ob_L + 1), (ob_mu * ob_k j * Real.exp (-ob_b j * x ^ 2) + ∑ j_1 ∈ range ob_J, ob_c j_1 * ob_k j * Real.exp (-(ob_s j_1 + ob_b j) * x ^ 2)) = …
  have e : U x - ob_a ^ 2 / 2 * x ^ 2 + ob_mu =
      ob_B * x ^ 2 + (ob_mu + ∑ j ∈ range ob_J, ob_c j * Real.exp (-ob_s j * x ^ 2)) := by
    simp only [U, ob_B]; /-> ⊢ ob_A * x ^ 2 + … - ob_a ^ 2 / 2 * x ^ 2 + ob_mu = (ob_A - ob_a ^ 2 / 2) * x ^ 2 + (ob_mu + ∑ j ∈ range ob_J, ob_c j * Real.exp (-ob_s j * x ^ 2)) -/ ring
  rw [e, add_mul (ob_B * x ^ 2)]
  --> ⊢ … = ob_B * x ^ 2 * q x + (ob_mu + ∑ j ∈ range ob_J, ob_c j * Real.exp (-ob_s j * x ^ 2)) * q x
  congr 1
  --> ⊢ … = ob_B * x ^ 2 * q x
  · rw [q, sum_range_succ', mul_add, mul_sum, add_comm]
    --> ⊢ … + ob_B * ob_k 0 * x ^ 2 = ∑ i ∈ range ob_L, ob_B * x ^ 2 * (ob_k (i + 1) * Real.exp (-ob_b (i + 1) * x ^ 2)) + ob_B * x ^ 2 * (ob_k 0 * Real.exp (-ob_b 0 * x ^ 2))
    congr 1
    --> ⊢ ∑ j ∈ range ob_L, ob_B * ob_k (j + 1) * x ^ 2 * Real.exp (-ob_br (j + 1) * x ^ 2) = ∑ i ∈ range ob_L, ob_B * x ^ 2 * (ob_k (i + 1) * Real.exp (-ob_b (i + 1) * x ^ 2))
    · exact sum_congr rfl fun t _ => by
        --> t : ℕ;  x✝ : t ∈ range ob_L
        --> ⊢ ob_B * ob_k (t + 1) * x ^ 2 * Real.exp (-ob_br (t + 1) * x ^ 2) = ob_B * x ^ 2 * (ob_k (t + 1) * Real.exp (-ob_b (t + 1) * x ^ 2))
        rw [show ob_b (t + 1) = ob_br (t + 1) from if_neg (by omega)]; /-> ⊢ … = ob_B * x ^ 2 * (ob_k (t + 1) * Real.exp (-ob_br (t + 1) * x ^ 2)) -/ ring
    --> ⊢ ob_B * ob_k 0 * x ^ 2 = ob_B * x ^ 2 * (ob_k 0 * Real.exp (-ob_b 0 * x ^ 2))
    · rw [show ob_b 0 = 0 from if_pos rfl]; simp; /-> ⊢ ob_B * ob_k 0 * x ^ 2 = ob_B * x ^ 2 * ob_k 0 -/ ring
  --> ⊢ ∑ j ∈ range (ob_L + 1), (ob_mu * ob_k j * Real.exp (-ob_b j * x ^ 2) + ∑ j_1 ∈ range ob_J, ob_c j_1 * ob_k j * Real.exp (-(ob_s j_1 + ob_b j) * x ^ 2)) = (ob_mu + ∑ j ∈ range ob_J, ob_c j * Real.exp (-ob_s j * x ^ 2)) * q x
  · rw [q, mul_sum]
    --> ⊢ … = ∑ i ∈ range (ob_L + 1), … * (ob_k i * Real.exp (-ob_b i * x ^ 2))
    refine sum_congr rfl fun t _ => ?_
    --> t : ℕ;  x✝ : t ∈ range (ob_L + 1)
    --> ⊢ ob_mu * ob_k t * Real.exp (-ob_b t * x ^ 2) + ∑ j ∈ range ob_J, ob_c j * ob_k t * Real.exp (-(ob_s j + ob_b t) * x ^ 2) = … * (ob_k t * Real.exp (-ob_b t * x ^ 2))
    rw [add_mul, sum_mul]
    --> ⊢ … = ob_mu * … + ∑ i ∈ range ob_J, ob_c i * Real.exp (-ob_s i * x ^ 2) * (ob_k t * Real.exp (-ob_b t * x ^ 2))
    congr 1
    --> ⊢ ob_mu * ob_k t * Real.exp (-ob_b t * x ^ 2) = ob_mu * (ob_k t * Real.exp (-ob_b t * x ^ 2))
    · ring
    --> ⊢ ∑ j ∈ range ob_J, ob_c j * ob_k t * Real.exp (-(ob_s j + ob_b t) * x ^ 2) = ∑ i ∈ range ob_J, ob_c i * Real.exp (-ob_s i * x ^ 2) * (ob_k t * Real.exp (-ob_b t * x ^ 2))
    · exact sum_congr rfl fun j _ => by
        --> j : ℕ;  x✝ : j ∈ range ob_J  ⊢ … = ob_c j * Real.exp (-ob_s j * x ^ 2) * …
        rw [show -(ob_s j + ob_b t) * x ^ 2 = -ob_s j * x ^ 2 + -ob_b t * x ^ 2 by ring, Real.exp_add]; /-> ⊢ ob_c j * ob_k t * (Real.exp (-ob_s j * x ^ 2) * Real.exp (-ob_b t * x ^ 2)) = … -/ ring

theorem continuous_q : Continuous q := by unfold q; /-> ⊢ Continuous fun r => ∑ t ∈ range (ob_L + 1), ob_k t * Real.exp (-ob_b t * r ^ 2) -/ fun_prop
theorem continuous_U : Continuous U := by unfold U; /-> ⊢ Continuous fun r => ob_A * r ^ 2 + ∑ j ∈ range ob_J, ob_c j * Real.exp (-ob_s j * r ^ 2) -/ fun_prop

theorem weight_U (hs : ∀ j < ob_J, 0 ≤ ob_s j) : Weight fun y : Space => U ‖y‖ := by
  have t (j) (hj : j ∈ range ob_J) : Tempered fun y : Space => Real.exp (-ob_s j * ‖y‖ ^ 2) := by
    simpa using Tempered.gaussian (A := fun x : Space => x) (by fun_prop) (hs j (mem_range.1 hj))
  have : Tempered fun y : Space => ∑ j ∈ range ob_J, ob_c j * Real.exp (-ob_s j * ‖y‖ ^ 2) :=
    .sum _ fun j hj => by have := t j hj; /-> j : ℕ;  hj : j ∈ range ob_J;  this : Tempered fun y => Real.exp (-ob_s j * ‖y‖ ^ 2)  ⊢ Tempered fun y => ob_c j * Real.exp (-ob_s j * ‖y‖ ^ 2) -/ fun_prop
  exact Tempered.weight (by unfold U; /-> ⊢ Tempered fun y => ob_A * ‖y‖ ^ 2 + ∑ j ∈ range ob_J, ob_c j * Real.exp (-ob_s j * ‖y‖ ^ 2) -/ fun_prop)

theorem one_body (h : Facts) (u : Space → ℝ) (hu : Test u) : ob_e * ∫ y, u y ^ 2 ≤
    form₁ (fun y => U ‖y‖) u u +
      ∑ a ∈ range ob_N, ∑ b ∈ range ob_N, ob_M a b * ((∫ y, φ a y * u y) * ∫ y, φ b y * u y) := by
  have hpos : ∀ᵐ x : Space, 0.001 ≤ q ‖x‖ ∧ 1 ≤ (U ‖x‖ - ob_a ^ 2 / 2 * ‖x‖ ^ 2 + ob_mu) * q ‖x‖ :=
    (volume.ae_ne (0 : Space)).mono fun x hx => ⟨q_pos h (norm_pos_iff.2 hx), product h (norm_pos_iff.2 hx)⟩
  obtain ⟨⟨ha, hB, he⟩, hs, hb, -, -, -, -, -, -, hpsd, -⟩ := h
  --> ha : 0 < ob_a;  hB : 0 ≤ ob_B;  he : ob_e ≤ ob_top;  hs : ∀ j < ob_J, 0 ≤ ob_s j
  --> hb : ∀ t < ob_L + 1, 0 ≤ ob_b t
  --> hpsd : psd ob_N fun i j => (if i = j then ob_top - ob_e - ob_a * ↑(ob_n - ob_d i 0 - ob_d i 1 - ob_d i 2) else 0) + 2 * ob_S i j - ∑ l ∈ range ob_N, ob_T i l * ob_S j l + ob_M i j
  have hφ (i) : Trial (φ i) := trial_oscillatorState (fun _ => ha) _ _
  have hu2 : Integrable fun x => u x ^ 2 := by fun_prop
  have cont (f : ℝ → ℝ) (hf : Continuous f) : Integrable fun x : Space => f ‖x‖ * u x ^ 2 := by
    have := hu.integrable_mul (f := fun x : Space => f ‖x‖ * u x)
      ((hf.comp continuous_norm).mul hu.smooth.continuous)
    --> this : Integrable (fun x => f ‖x‖ * u x * u x) volume
    exact this.congr (.of_forall fun x => by ring)
  set b : ℕ → ℝ := fun i => ∫ x, φ i x * u x with hb_def
  have shells := oscillator_shells ha (0 : Space) ob_n hu.trial
  --> shells : (ob_a * (↑ob_n + 3 / 2) * ∫ (x : Space), u x ^ 2) - ∑ m ∈ shellsBelow ob_n, ob_a * (↑ob_n - ↑(m 0) - ↑(m 1) - ↑(m 2)) * (∫ (x : Space), oscillatorState (fun x => ob_a) 0 m x * u x) ^ 2 ≤ form₁ (fun x => ob_a ^ 2 / 2 * ‖x - 0‖ ^ 2) u u
  rw [shells_sum (fun i => b i ^ 2) (fun m => (∫ x, oscillatorState (fun _ => ob_a) 0 m x * u x) ^ 2)
    fun i _ => rfl, form₁_self (Tempered.weight (by fun_prop)) hu.trial] at shells
  --> shells : … - ∑ i ∈ range ob_N, ob_a * ↑(ob_n - ob_d i 0 - ob_d i 1 - ob_d i 2) * b i ^ 2 ≤ (∫ (x : Space), gradSq u x) / 2 + ∫ (x : Space), ob_a ^ 2 / 2 * ‖x - 0‖ ^ 2 * u x ^ 2
  rw [form₁_self (weight_U hs) hu.trial]
  --> ⊢ ob_e * ∫ (y : Space), u y ^ 2 ≤ ((∫ (x : Space), gradSq u x) / 2 + ∫ (x : Space), U ‖x‖ * u x ^ 2) + …
  have bz := bazley (W := fun x : Space => (q ‖x‖)⁻¹) (f := u) (g := φ) (n := ob_N)
    (hpos.mono fun x hx => inv_pos.2 (by linarith [hx.1]))
    (hu2.bdd_mul (c := 1000) (continuous_q.comp continuous_norm).measurable.inv.aestronglyMeasurable
      (hpos.mono fun x hx => by
        --> x : Space;  hx : 1e-3 ≤ q ‖x‖ ∧ 1 ≤ (U ‖x‖ - ob_a ^ 2 / 2 * ‖x‖ ^ 2 + ob_mu) * q ‖x‖
        --> ⊢ ‖(q ‖x‖)⁻¹‖ ≤ 1000
        rw [Real.norm_eq_abs, abs_of_pos (inv_pos.2 (by linarith [hx.1]))]
        --> ⊢ (q ‖x‖)⁻¹ ≤ 1000
        exact inv_le_of_inv_le₀ (by norm_num) (by norm_num; /-> ⊢ 1 / 1000 ≤ q ‖x‖ -/ linarith [hx.1])))
    (fun i _ => by have := hφ i; /-> i : ℕ;  x✝ : i < ob_N;  this : Trial (φ i)  ⊢ Integrable (fun x => φ i x * u x) volume -/ fun_prop)
    (fun i _ j _ => by
      --> i : ℕ;  x✝¹ : i < ob_N;  j : ℕ;  x✝ : j < ob_N
      --> ⊢ Integrable (fun x => (q ‖x‖)⁻¹⁻¹ * (φ i x * φ j x)) volume
      simpa only [inv_inv] using integrable_q ha hb i j)
    (fun i => ∑ a ∈ range ob_N, b a * ob_S a i)
  --> bz : ((2 * ∑ i ∈ range ob_N, (∑ a ∈ range ob_N, b a * ob_S a i) * ∫ (x : Space), φ i x * u x) - quad ob_N (fun i j => ∫ (x : Space), (q ‖x‖)⁻¹⁻¹ * (φ i x * φ j x)) fun i => ∑ a ∈ range ob_N, b a * ob_S a i) ≤ ∫ (x : Space), (q ‖x‖)⁻¹ * u x ^ 2
  simp only [inv_inv, q_integral ha hb] at bz
  --> bz : (… - quad ob_N (fun i j => ob_G i j) …) ≤ ∫ (x : Space), (q ‖x‖)⁻¹ * u x ^ 2
  have mono : ∫ x : Space, (q ‖x‖)⁻¹ * u x ^ 2 ≤
      ∫ x : Space, (U ‖x‖ - ob_a ^ 2 / 2 * ‖x‖ ^ 2 + ob_mu) * u x ^ 2 := by
    refine integral_mono_ae ?_ (cont (fun r => U r - ob_a ^ 2 / 2 * r ^ 2 + ob_mu)
      (by have := continuous_U; fun_prop)) (hpos.mono fun x hx => ?_)
    --> ⊢ Integrable (fun x => (q ‖x‖)⁻¹ * u x ^ 2) volume
    · exact hu2.bdd_mul (c := 1000) (continuous_q.comp continuous_norm).measurable.inv.aestronglyMeasurable
        (hpos.mono fun x hx => by
          --> x : Space;  hx : 1e-3 ≤ q ‖x‖ ∧ 1 ≤ (U ‖x‖ - ob_a ^ 2 / 2 * ‖x‖ ^ 2 + ob_mu) * q ‖x‖
          --> ⊢ ‖(q ‖x‖)⁻¹‖ ≤ 1000
          rw [Real.norm_eq_abs, abs_of_pos (inv_pos.2 (by linarith [hx.1]))]
          --> ⊢ (q ‖x‖)⁻¹ ≤ 1000
          exact inv_le_of_inv_le₀ (by norm_num) (by norm_num; linarith [hx.1]))
    --> x : Space;  hx : 1e-3 ≤ q ‖x‖ ∧ 1 ≤ (U ‖x‖ - ob_a ^ 2 / 2 * ‖x‖ ^ 2 + ob_mu) * q ‖x‖
    --> ⊢ (fun x => (q ‖x‖)⁻¹ * u x ^ 2) x ≤ (fun x => (U ‖x‖ - ob_a ^ 2 / 2 * ‖x‖ ^ 2 + ob_mu) * u x ^ 2) x
    · have hq : 0 < q ‖x‖ := by linarith [hx.1]
      exact mul_le_mul_of_nonneg_right ((inv_le_iff_one_le_mul₀ hq).2 hx.2) (sq_nonneg _)
  have split : ∫ x : Space, (U ‖x‖ - ob_a ^ 2 / 2 * ‖x‖ ^ 2 + ob_mu) * u x ^ 2 =
      (∫ x : Space, U ‖x‖ * u x ^ 2) - (∫ x : Space, ob_a ^ 2 / 2 * ‖x - 0‖ ^ 2 * u x ^ 2) +
        ob_mu * ∫ x, u x ^ 2 := by
    have i1 := cont U continuous_U
    --> i1 : Integrable (fun x => U ‖x‖ * u x ^ 2) volume
    have i2 := cont (fun r => ob_a ^ 2 / 2 * r ^ 2) (by fun_prop)
    --> i2 : Integrable (fun x => ob_a ^ 2 / 2 * ‖x‖ ^ 2 * u x ^ 2) volume
    have i3 : Integrable fun x : Space => U ‖x‖ * u x ^ 2 - ob_a ^ 2 / 2 * ‖x‖ ^ 2 * u x ^ 2 := i1.sub i2
    have e (x : Space) : (U ‖x‖ - ob_a ^ 2 / 2 * ‖x‖ ^ 2 + ob_mu) * u x ^ 2 =
        (U ‖x‖ * u x ^ 2 - ob_a ^ 2 / 2 * ‖x‖ ^ 2 * u x ^ 2) + ob_mu * u x ^ 2 := by ring
    simp only [sub_zero]
    --> ⊢ … = ((∫ (x : Space), U ‖x‖ * u x ^ 2) - ∫ (x : Space), ob_a ^ 2 / 2 * ‖x‖ ^ 2 * u x ^ 2) + ob_mu * ∫ (x : Space), u x ^ 2
    rw [integral_congr_ae (.of_forall e), integral_add i3 (hu2.const_mul _), integral_sub i1 i2, integral_const_mul]
  have bes : ∑ i ∈ range ob_N, b i ^ 2 ≤ ∫ x, u x ^ 2 := bessel (range ob_N) (u := φ) (f := u) (μ := volume) (fun i _ => (hφ i).memLp)
    (fun i hi j hj => φ_orth ha (mem_range.1 hi) (mem_range.1 hj)) hu.trial.memLp
  have psd := hpsd b
  rw [quad_conj] at bz
  --> bz : … - ∑ a ∈ range ob_N, ∑ b_1 ∈ range ob_N, (b a * ∑ i ∈ range ob_N, ∑ j ∈ range ob_N, ob_S a i * ob_G i j * ob_S b_1 j) * b b_1 ≤ ∫ (x : Space), (q ‖x‖)⁻¹ * u x ^ 2
  have top : ob_top = ob_a * (ob_n + 3 / 2) - ob_mu := rfl
  have e1 : ∑ i ∈ range ob_N, ∑ j ∈ range ob_N, b i * ((if i = j then ob_top - ob_e - ob_a *
        ((ob_n - ob_d i 0 - ob_d i 1 - ob_d i 2 : ℕ) : ℝ) else 0) + 2 * ob_S i j -
        ∑ l ∈ range ob_N, ob_T i l * ob_S j l + ob_M i j) * b j =
      (ob_top - ob_e) * ∑ i ∈ range ob_N, b i ^ 2 - ∑ i ∈ range ob_N, ob_a *
        ((ob_n - ob_d i 0 - ob_d i 1 - ob_d i 2 : ℕ) : ℝ) * b i ^ 2 +
      2 * ∑ i ∈ range ob_N, (∑ a ∈ range ob_N, b a * ob_S a i) * b i -
      ∑ a ∈ range ob_N, ∑ c ∈ range ob_N, b a * (∑ i ∈ range ob_N, ∑ j ∈ range ob_N,
        ob_S a i * ob_G i j * ob_S c j) * b c +
      ∑ a ∈ range ob_N, ∑ c ∈ range ob_N, ob_M a c * (b a * b c) := by
    have q1 := quad_diagonal (n := ob_N) (fun i => ob_top - ob_e - ob_a *
        ((ob_n - ob_d i 0 - ob_d i 1 - ob_d i 2 : ℕ) : ℝ)) b
    --> q1 : quad ob_N (fun i j => if i = j then ob_top - ob_e - ob_a * ↑(ob_n - ob_d i 0 - ob_d i 1 - ob_d i 2) else 0) b = ∑ i ∈ range ob_N, (ob_top - ob_e - ob_a * ↑(ob_n - ob_d i 0 - ob_d i 1 - ob_d i 2)) * b i ^ 2
    have q2 : quad ob_N (fun i j => 2 * ob_S i j) b =
        2 * ∑ i ∈ range ob_N, (∑ a ∈ range ob_N, b a * ob_S a i) * b i := by
      rw [quad_mul, quad, sum_comm]
      --> ⊢ 2 * ∑ y ∈ range ob_N, ∑ x ∈ range ob_N, b x * ob_S x y * b y = …
      simp only [sum_mul]
    have q3 : quad ob_N (fun i j => ∑ l ∈ range ob_N, ob_T i l * ob_S j l) b =
        ∑ a ∈ range ob_N, ∑ c ∈ range ob_N, b a * (∑ i ∈ range ob_N, ∑ j ∈ range ob_N,
          ob_S a i * ob_G i j * ob_S c j) * b c := by
      refine sum_congr rfl fun a _ => sum_congr rfl fun c _ => ?_
      --> a : ℕ;  x✝¹ : a ∈ range ob_N;  c : ℕ;  x✝ : c ∈ range ob_N  ⊢ b a * … a c * b c = …
      congr 2
      --> ⊢ (fun i j => ∑ l ∈ range ob_N, ob_T i l * ob_S j l) a c = ∑ i ∈ range ob_N, ∑ j ∈ range ob_N, ob_S a i * ob_G i j * ob_S c j
      rw [sum_comm]
      --> ⊢ … = ∑ y ∈ range ob_N, ∑ x ∈ range ob_N, ob_S a x * ob_G x y * ob_S c y
      exact sum_congr rfl fun l _ => by rw [ob_T, sum_mul]
    have q4 : quad ob_N ob_M b = ∑ a ∈ range ob_N, ∑ c ∈ range ob_N, ob_M a c * (b a * b c) :=
      sum_congr rfl fun a _ => sum_congr rfl fun c _ => by ring
    have q := (quad_add (n := ob_N) (A := fun i j => (if i = j then ob_top - ob_e - ob_a *
        ((ob_n - ob_d i 0 - ob_d i 1 - ob_d i 2 : ℕ) : ℝ) else 0) + 2 * ob_S i j -
        ∑ l ∈ range ob_N, ob_T i l * ob_S j l) (B := ob_M) b)
    --> q : quad ob_N (fun i j => (if i = j then ob_top - ob_e - ob_a * ↑(ob_n - ob_d i 0 - ob_d i 1 - ob_d i 2) else 0) + 2 * ob_S i j - ∑ l ∈ range ob_N, ob_T i l * ob_S j l + ob_M i j) b = quad ob_N (fun i j => (if i = j then ob_top - ob_e - ob_a * ↑(ob_n - ob_d i 0 - ob_d i 1 - ob_d i 2) else 0) + 2 * ob_S i j - ∑ l ∈ range ob_N, ob_T i l * ob_S j l) b + quad ob_N ob_M b
    refine q.trans ?_
    --> ⊢ quad ob_N (fun i j => …) b + quad ob_N ob_M b = …
    rw [quad_sub, quad_add, q1, q2, q3, q4]
    simp only [sub_mul, sum_sub_distrib, mul_sum]
  have psd' := psd.trans_eq e1
  --> psd' : 0 ≤ (ob_top - ob_e) * ∑ i ∈ range ob_N, b i ^ 2 - ∑ i ∈ range ob_N, ob_a * ↑(ob_n - ob_d i 0 - ob_d i 1 - ob_d i 2) * b i ^ 2 + 2 * ∑ i ∈ range ob_N, (∑ a ∈ range ob_N, b a * ob_S a i) * b i - ∑ a ∈ range ob_N, ∑ c ∈ range ob_N, (b a * ∑ i ∈ range ob_N, ∑ j ∈ range ob_N, ob_S a i * ob_G i j * ob_S c j) * b c + ∑ a ∈ range ob_N, ∑ c ∈ range ob_N, ob_M a c * (b a * b c)
  have bes' := mul_le_mul_of_nonneg_left bes (sub_nonneg.2 he)
  --> bes' : (ob_top - ob_e) * ∑ i ∈ range ob_N, b i ^ 2 ≤ (ob_top - ob_e) * ∫ (x : Space), u x ^ 2
  have bz' : 2 * ∑ i ∈ range ob_N, (∑ a ∈ range ob_N, b a * ob_S a i) * b i -
      ∑ a ∈ range ob_N, ∑ c ∈ range ob_N, b a * (∑ i ∈ range ob_N, ∑ j ∈ range ob_N,
        ob_S a i * ob_G i j * ob_S c j) * b c ≤ _ := bz
  --> bz' : 2 * ∑ i ∈ range ob_N, (∑ a ∈ range ob_N, b a * ob_S a i) * b i - ∑ a ∈ range ob_N, ∑ c ∈ range ob_N, (b a * ∑ i ∈ range ob_N, ∑ j ∈ range ob_N, ob_S a i * ob_G i j * ob_S c j) * b c ≤ ∫ (x : Space), (q ‖x‖)⁻¹ * u x ^ 2
  change _ ≤ _ + ∑ a ∈ range ob_N, ∑ c ∈ range ob_N, ob_M a c * (b a * b c)
  --> ⊢ ob_e * ∫ (y : Space), u y ^ 2 ≤ … + ∑ a ∈ range ob_N, ∑ c ∈ range ob_N, ob_M a c * (b a * b c)
  generalize ∑ a ∈ range ob_N, ∑ c ∈ range ob_N, ob_M a c * (b a * b c) = X at *
  --> X : ℝ
  --> psd' : 0 ≤ (ob_top - ob_e) * ∑ i ∈ range ob_N, b i ^ 2 - ∑ i ∈ range ob_N, ob_a * ↑(ob_n - ob_d i 0 - ob_d i 1 - ob_d i 2) * b i ^ 2 + 2 * ∑ i ∈ range ob_N, (∑ a ∈ range ob_N, b a * ob_S a i) * b i - ∑ a ∈ range ob_N, ∑ c ∈ range ob_N, (b a * ∑ i ∈ range ob_N, ∑ j ∈ range ob_N, ob_S a i * ob_G i j * ob_S c j) * b c + X
  --> ⊢ ob_e * ∫ (y : Space), u y ^ 2 ≤ ((∫ (x : Space), gradSq u x) / 2 + ∫ (x : Space), U ‖x‖ * u x ^ 2) + X
  have t2 : (ob_top - ob_e) * ∫ x, u x ^ 2 = ob_a * (ob_n + 3 / 2) * (∫ x, u x ^ 2) - ob_mu * (∫ x, u x ^ 2) -
    ob_e * ∫ x, u x ^ 2 := by rw [top]; /-> ⊢ (ob_a * (↑ob_n + 3 / 2) - ob_mu - ob_e) * ∫ (x : Space), u x ^ 2 = … -/ ring
  linarith

theorem sum_pos (h : Facts) (F : ℕ → ℕ → ℝ) :
    ∑ i ∈ range ob_N, (if mb_p i < mb_n then F (mb_p i) i else 0) = ∑ a ∈ range mb_n, F a (mb_i a) := by
  obtain ⟨-, -, -, -, -, -, -, h1, h2, -⟩ := h
  --> h1 : ∀ a < mb_n, mb_i a < ob_N ∧ mb_p (mb_i a) = a
  --> h2 : ∀ i < ob_N, mb_n ≤ mb_p i ∨ mb_i (mb_p i) = i
  rw [← sum_filter]
  --> ⊢ ∑ a ∈ range ob_N with mb_p a < mb_n, F (mb_p a) a = ∑ a ∈ range mb_n, F a (mb_i a)
  refine sum_nbij' mb_p mb_i ?_ ?_ ?_ ?_ ?_
  --> ⊢ ∀ a ∈ {a ∈ range ob_N | mb_p a < mb_n}, mb_p a ∈ range mb_n
  · intro i hi; /-> i : ℕ;  hi : i ∈ {a ∈ range ob_N | mb_p a < mb_n}  ⊢ mb_p i ∈ range mb_n -/ exact mem_range.2 (mem_filter.1 hi).2
  --> ⊢ ∀ a ∈ range mb_n, mb_i a ∈ {a ∈ range ob_N | mb_p a < mb_n}
  · intro a ha
    --> a : ℕ;  ha : a ∈ range mb_n
    have := h1 a (mem_range.1 ha)
    --> this : mb_i a < ob_N ∧ mb_p (mb_i a) = a
    exact mem_filter.2 ⟨mem_range.2 this.1, by rw [this.2]; /-> ⊢ a < mb_n -/ exact mem_range.1 ha⟩
  --> ⊢ ∀ a ∈ {a ∈ range ob_N | mb_p a < mb_n}, mb_i (mb_p a) = a
  · intro i hi
    --> i : ℕ;  hi : i ∈ {a ∈ range ob_N | mb_p a < mb_n}  ⊢ mb_i (mb_p i) = i
    obtain ⟨hi, hp⟩ := mem_filter.1 hi
    --> hi : i ∈ range ob_N;  hp : mb_p i < mb_n
    exact (h2 i (mem_range.1 hi)).resolve_left (by omega)
  --> ⊢ ∀ a ∈ range mb_n, mb_p (mb_i a) = a
  · intro a ha; /-> a : ℕ;  ha : a ∈ range mb_n -/ exact (h1 a (mem_range.1 ha)).2
  --> ⊢ ∀ a ∈ {a ∈ range ob_N | mb_p a < mb_n}, F (mb_p a) a = F (mb_p a) (mb_i (mb_p a))
  · intro i hi
    --> i : ℕ;  hi : i ∈ {a ∈ range ob_N | mb_p a < mb_n}  ⊢ F (mb_p i) i = F (mb_p i) (mb_i (mb_p i))
    obtain ⟨hi, hp⟩ := mem_filter.1 hi
    --> hi : i ∈ range ob_N;  hp : mb_p i < mb_n
    rw [(h2 i (mem_range.1 hi)).resolve_left (by omega)]

/-- The orbitals of the many-body problem. -/
def χ (a : ℕ) : Space → ℝ := φ (mb_i a)

theorem one_body' (h : Facts) (u : Space → ℝ) (hu : Test u) : ob_e * ∫ y, u y ^ 2 ≤
    form₁ (fun y => U ‖y‖) u u +
      ∑ a ∈ range mb_n, ∑ b ∈ range mb_n, mb_M a b * ((∫ y, χ a y * u y) * ∫ y, χ b y * u y) := by
  refine (one_body h u hu).trans_eq ?_
  --> ⊢ form₁ (fun y => U ‖y‖) u u + ∑ a ∈ range ob_N, ∑ b ∈ range ob_N, ob_M a b * ((∫ (y : Space), φ a y * u y) * ∫ (y : Space), φ b y * u y) = …
  congr 1
  --> ⊢ ∑ a ∈ range ob_N, ∑ b ∈ range ob_N, ob_M a b * ((∫ (y : Space), φ a y * u y) * ∫ (y : Space), φ b y * u y) = ∑ a ∈ range mb_n, ∑ b ∈ range mb_n, mb_M a b * ((∫ (y : Space), χ a y * u y) * ∫ (y : Space), χ b y * u y)
  refine Eq.trans ?_ (sum_pos h fun a i => ∑ b ∈ range mb_n, mb_M a b * ((∫ y, φ i y * u y) * ∫ y, χ b y * u y))
  --> ⊢ … = ∑ i ∈ range ob_N, if mb_p i < mb_n then ∑ b ∈ range mb_n, mb_M (mb_p i) b * ((∫ (y : Space), φ i y * u y) * ∫ (y : Space), χ b y * u y) else 0
  refine sum_congr rfl fun i _ => ?_
  --> i : ℕ;  x✝ : i ∈ range ob_N
  --> ⊢ ∑ b ∈ range ob_N, ob_M i b * ((∫ (y : Space), φ i y * u y) * ∫ (y : Space), φ b y * u y) = …
  by_cases hi : mb_p i < mb_n
  --> hi : mb_p i < mb_n
  · rw [if_pos hi]
    --> ⊢ ∑ b ∈ range ob_N, ob_M i b * ((∫ (y : Space), φ i y * u y) * ∫ (y : Space), φ b y * u y) = ∑ b ∈ range mb_n, mb_M (mb_p i) b * ((∫ (y : Space), φ i y * u y) * ∫ (y : Space), χ b y * u y)
    refine Eq.trans ?_ (sum_pos h fun b j => mb_M (mb_p i) b * ((∫ y, φ i y * u y) * ∫ y, φ j y * u y))
    --> ⊢ … = ∑ i_1 ∈ range ob_N, if mb_p i_1 < mb_n then mb_M (mb_p i) (mb_p i_1) * ((∫ (y : Space), φ i y * u y) * ∫ (y : Space), φ i_1 y * u y) else 0
    refine sum_congr rfl fun j _ => ?_
    --> j : ℕ;  x✝ : j ∈ range ob_N
    --> ⊢ ob_M i j * ((∫ (y : Space), φ i y * u y) * ∫ (y : Space), φ j y * u y) = if mb_p j < mb_n then mb_M (mb_p i) (mb_p j) * ((∫ (y : Space), φ i y * u y) * ∫ (y : Space), φ j y * u y) else 0
    rw [ob_M, if_pos hi]
    --> ⊢ (if mb_p j < mb_n then mb_M (mb_p i) (mb_p j) else 0) * … = …
    split <;> simp
  --> hi : ¬mb_p i < mb_n
  · rw [if_neg hi]
    --> ⊢ ∑ b ∈ range ob_N, ob_M i b * ((∫ (y : Space), φ i y * u y) * ∫ (y : Space), φ b y * u y) = 0
    exact sum_eq_zero fun j _ => by rw [ob_M, if_neg hi, zero_mul]

theorem χ_orth (h : Facts) {a b : ℕ} (ha : a < mb_n) (hb : b < mb_n) :
    ∫ x, χ a x * χ b x = if a = b then 1 else 0 := by
  have h1 := h.2.2.2.2.2.2.2.1
  --> h1 : ∀ a < mb_n, mb_i a < ob_N ∧ mb_p (mb_i a) = a
  rw [χ, χ, φ_orth h.1.1 (h1 a ha).1 (h1 b hb).1]
  --> ⊢ (if mb_i a = mb_i b then 1 else 0) = if a = b then 1 else 0
  congr 1
  --> ⊢ (mb_i a = mb_i b) = (a = b)
  apply propext
  --> ⊢ mb_i a = mb_i b ↔ a = b
  exact ⟨fun e => by rw [← (h1 a ha).2, ← (h1 b hb).2, e], fun e => by rw [e]⟩
end OneBody
end
end

-- Module PairW
def PairW.Facts : Prop :=
  (((0 : ℝ) < Numerics.«pw_lam») ∧ ((∀ «l» : ℕ, «l» < Numerics.«pw_J» → ((0 : ℝ) < (Numerics.«pw_s» «l»))) ∧ (∀ «t» : ℕ, «t» < Numerics.«pw_L» → ((0 : ℝ) < (Numerics.«pw_br» («t» + (1 : ℕ))))))) ∧
  (∀ «t» : ℕ, «t» < (Numerics.«pw_L» + (1 : ℕ)) → ((0 : ℝ) ≤ … (the rest restates the numerics in Lean)
section
noncomputable section
namespace PairW
open QM Finset Numerics MeasureTheory OneBody

def w (r : ℝ) : ℝ := ∑ l ∈ range pw_J, pw_w l * Real.exp (-pw_s l * r ^ 2)
def q (r : ℝ) : ℝ := ∑ t ∈ range (pw_L + 1), pw_k t * Real.exp (-pw_b t * r ^ 2)

theorem q_eq (r : ℝ) : pw_k 0 + ∑ t ∈ range pw_L, pw_k (t + 1) * Real.exp (-pw_br (t + 1) * r ^ 2) = q r := by
  rw [q, sum_range_succ', add_comm]
  --> ⊢ … + pw_k 0 = ∑ k ∈ range pw_L, pw_k (k + 1) * Real.exp (-pw_b (k + 1) * r ^ 2) + pw_k 0 * Real.exp (-pw_b 0 * r ^ 2)
  congr 1
  --> ⊢ pw_k 0 = pw_k 0 * Real.exp (-pw_b 0 * r ^ 2)
  rw [show pw_b 0 = 0 from if_pos rfl]
  --> ⊢ pw_k 0 = pw_k 0 * Real.exp (-0 * r ^ 2)
  simp

theorem q_pos (h : Facts) {x : ℝ} (hx : 0 < x) : 0.001 ≤ q x := by
  obtain ⟨⟨hl, hs, hbr⟩, hb, ⟨g0, gm⟩, -, check, -⟩ := h
  --> hl : 0 < pw_lam;  hs : ∀ l < pw_J, 0 < pw_s l;  hbr : ∀ t < pw_L, 0 < pw_br (t + 1)
  --> hb : ∀ t < pw_L + 1, 0 ≤ pw_b t;  g0 : pw_g 0 = 0;  gm : pw_g pw_cells = 0
  --> check : ∀ i < pw_cells, 1e-3 ≤ pw_Q (pw_g i) (pw_g (i + 1)) 0 + ∑ k ∈ range pw_deg, min 0 (pw_Q (pw_g i) (pw_g (i + 1)) (k + 1))
  have m : Minorant (pw_g 0) pw_deg _ pw_Q := (minorant_const (pw_k 0)).add
    (.sum fun t ht => minorant_gaussian (pw_k (t + 1)) (hbr t ht).le)
  --> m : Minorant (pw_g 0) pw_deg (fun x => pw_k 0 + ∑ j ∈ range pw_L, pw_k (j + 1) * Real.exp (-pw_br (j + 1) * x ^ 2)) pw_Q
  exact (m.le check (by decide) g0.ge hx (g0.trans_le hx.le) (.inl gm)).trans_eq (q_eq x)

theorem product (h : Facts) {x : ℝ} (hx : 0 < x) : 1 ≤ (w x + pw_lam) * q x := by
  obtain ⟨⟨hl, hs, hbr⟩, hb, ⟨g0, gm⟩, check, -⟩ := h
  --> hl : 0 < pw_lam;  hs : ∀ l < pw_J, 0 < pw_s l;  hbr : ∀ t < pw_L, 0 < pw_br (t + 1)
  --> hb : ∀ t < pw_L + 1, 0 ≤ pw_b t;  g0 : pw_g 0 = 0;  gm : pw_g pw_cells = 0
  --> check : ∀ i < pw_cells, 1 ≤ pw_P (pw_g i) (pw_g (i + 1)) 0 + ∑ k ∈ range pw_deg, min 0 (pw_P (pw_g i) (pw_g (i + 1)) (k + 1))
  have m : Minorant (pw_g 0) pw_deg _ pw_P := ((minorant_const (pw_lam * pw_k 0)).add
    (.sum fun t ht => minorant_gaussian (pw_lam * pw_k (t + 1)) (hbr t ht).le)).add
    (.sum (J := pw_L + 1) fun t ht => .sum (J := pw_J) fun l hl =>
      minorant_gaussian (pw_w l * pw_k t) (add_nonneg (hs l hl).le (hb t ht)))
  --> m : Minorant (pw_g 0) pw_deg (fun x => pw_lam * pw_k 0 + ∑ j ∈ range pw_L, pw_lam * pw_k (j + 1) * Real.exp (-pw_br (j + 1) * x ^ 2) + ∑ j ∈ range (pw_L + 1), ∑ j_1 ∈ range pw_J, pw_w j_1 * pw_k j * Real.exp (-(pw_s j_1 + pw_b j) * x ^ 2)) pw_P
  refine (m.le check (by decide) g0.ge hx (g0.trans_le hx.le) (.inl gm)).trans_eq ?_
  --> ⊢ pw_lam * pw_k 0 + ∑ j ∈ range pw_L, pw_lam * pw_k (j + 1) * Real.exp (-pw_br (j + 1) * x ^ 2) + ∑ j ∈ range (pw_L + 1), ∑ j_1 ∈ range pw_J, pw_w j_1 * pw_k j * Real.exp (-(pw_s j_1 + pw_b j) * x ^ 2) = (w x + pw_lam) * q x
  rw [add_comm (w x), add_mul, ← q_eq x]
  --> ⊢ … = pw_lam * (pw_k 0 + ∑ t ∈ range pw_L, pw_k (t + 1) * Real.exp (-pw_br (t + 1) * x ^ 2)) + w x * (pw_k 0 + ∑ t ∈ range pw_L, pw_k (t + 1) * Real.exp (-pw_br (t + 1) * x ^ 2))
  congr 1
  --> ⊢ pw_lam * pw_k 0 + ∑ j ∈ range pw_L, pw_lam * pw_k (j + 1) * Real.exp (-pw_br (j + 1) * x ^ 2) = pw_lam * (pw_k 0 + ∑ t ∈ range pw_L, pw_k (t + 1) * Real.exp (-pw_br (t + 1) * x ^ 2))
  · rw [mul_add, mul_sum]
    --> ⊢ … = pw_lam * pw_k 0 + ∑ i ∈ range pw_L, pw_lam * (pw_k (i + 1) * Real.exp (-pw_br (i + 1) * x ^ 2))
    congr 1
    --> ⊢ ∑ j ∈ range pw_L, pw_lam * pw_k (j + 1) * Real.exp (-pw_br (j + 1) * x ^ 2) = ∑ i ∈ range pw_L, pw_lam * (pw_k (i + 1) * Real.exp (-pw_br (i + 1) * x ^ 2))
    exact sum_congr rfl fun t _ => by ring
  --> ⊢ ∑ j ∈ range (pw_L + 1), ∑ j_1 ∈ range pw_J, pw_w j_1 * pw_k j * Real.exp (-(pw_s j_1 + pw_b j) * x ^ 2) = w x * (pw_k 0 + ∑ t ∈ range pw_L, pw_k (t + 1) * Real.exp (-pw_br (t + 1) * x ^ 2))
  · rw [q_eq, q, w, mul_sum]
    --> ⊢ … = ∑ i ∈ range (pw_L + 1), (∑ l ∈ range pw_J, pw_w l * Real.exp (-pw_s l * x ^ 2)) * (pw_k i * Real.exp (-pw_b i * x ^ 2))
    refine sum_congr rfl fun t _ => ?_
    --> t : ℕ;  x✝ : t ∈ range (pw_L + 1)
    --> ⊢ ∑ j ∈ range pw_J, pw_w j * pw_k t * Real.exp (-(pw_s j + pw_b t) * x ^ 2) = … * (pw_k t * Real.exp (-pw_b t * x ^ 2))
    rw [sum_mul]
    --> ⊢ … = ∑ i ∈ range pw_J, pw_w i * Real.exp (-pw_s i * x ^ 2) * …
    exact sum_congr rfl fun l _ => by
      --> l : ℕ;  x✝ : l ∈ range pw_J
      --> ⊢ pw_w l * pw_k t * Real.exp (-(pw_s l + pw_b t) * x ^ 2) = pw_w l * Real.exp (-pw_s l * x ^ 2) * …
      rw [show -(pw_s l + pw_b t) * x ^ 2 = -pw_s l * x ^ 2 + -pw_b t * x ^ 2 by ring, Real.exp_add]; /-> ⊢ pw_w l * pw_k t * (Real.exp (-pw_s l * x ^ 2) * Real.exp (-pw_b t * x ^ 2)) = … -/ ring

/-! ## Integrals on a line -/
section
variable {p a b : ℝ}
theorem moment (hp : 0 < p) (i : ℕ) : ∫ x : ℝ, x ^ i * Real.exp (-p * x ^ 2) = pw_m i p ∧
    Integrable fun x : ℝ => x ^ i * Real.exp (-p * x ^ 2) := by
  have e (x : ℝ) : Gaussian.line (p / 2) 0 i x * Gaussian.line (p / 2) 0 0 x = x ^ i * Real.exp (-p * x ^ 2) := by
    simp only [Gaussian.line, sub_zero, pow_zero, one_mul]
    --> ⊢ x ^ i * Real.exp (-(p / 2) * x ^ 2) * Real.exp (-(p / 2) * x ^ 2) = x ^ i * Real.exp (-p * x ^ 2)
    rw [mul_assoc, ← Real.exp_add]; congr 2; /-> ⊢ -(p / 2) * x ^ 2 + -(p / 2) * x ^ 2 = -p * x ^ 2 -/ ring
  have h1 := Gaussian.line_overlap (a := p / 2) (b := p / 2) (A := 0) (B := 0) (i := i) (j := 0) (by linarith)
  --> h1 : ∫ (x : ℝ), Gaussian.line (p / 2) 0 i x * Gaussian.line (p / 2) 0 0 x = qm_overlap (p / 2) 0 i (p / 2) 0 0
  have h2 := Gaussian.integrable_line_mul (a := p / 2) (b := p / 2) (A := 0) (B := 0) (i := i) (j := 0) (by linarith)
  --> h2 : Integrable (fun x => Gaussian.line (p / 2) 0 i x * Gaussian.line (p / 2) 0 0 x) volume
  simp only [e] at h1 h2
  --> h1 : ∫ (x : ℝ), x ^ i * Real.exp (-p * x ^ 2) = qm_overlap (p / 2) 0 i (p / 2) 0 0
  --> h2 : Integrable (fun x => x ^ i * Real.exp (-p * x ^ 2)) volume
  exact ⟨h1, h2⟩

/-- The integral over the second electron. -/
def inner (a b : ℝ) (j : ℕ) (x : ℝ) : ℝ := Real.exp (-(a * b / (a + b)) * x ^ 2) *
  ∑ n ∈ range (j + 1), Nat.choose j n * (b / (a + b)) ^ (j - n) * pw_m n (a + b) * x ^ (j - n)

theorem integral_inner (ha : 0 < a) (hb : 0 ≤ b) (j : ℕ) (x : ℝ) :
    ∫ y : ℝ, y ^ j * Real.exp (-a * y ^ 2) * Real.exp (-b * (x - y) ^ 2) = inner a b j x ∧
    Integrable fun y : ℝ => y ^ j * Real.exp (-a * y ^ 2) * Real.exp (-b * (x - y) ^ 2) := by
  have hp : 0 < a + b := by linarith
  have e (z : ℝ) : (z + b / (a + b) * x) ^ j * Real.exp (-a * (z + b / (a + b) * x) ^ 2) *
      Real.exp (-b * (x - (z + b / (a + b) * x)) ^ 2) = ∑ n ∈ range (j + 1), (Real.exp (-(a * b / (a + b)) * x ^ 2) *
        (Nat.choose j n * (b / (a + b)) ^ (j - n) * x ^ (j - n))) * (z ^ n * Real.exp (-(a + b) * z ^ 2)) := by
    rw [mul_assoc, ← Real.exp_add, add_pow, sum_mul]
    --> ⊢ ∑ i ∈ range (j + 1), z ^ i * (b / (a + b) * x) ^ (j - i) * ↑(j.choose i) * Real.exp (-a * (z + b / (a + b) * x) ^ 2 + -b * (x - (z + b / (a + b) * x)) ^ 2) = …
    refine sum_congr rfl fun n _ => ?_
    --> n : ℕ;  x✝ : n ∈ range (j + 1)  ⊢ z ^ n * (b / (a + b) * x) ^ (j - n) * ↑(j.choose n) * … = …
    have : Real.exp (-a * (z + b / (a + b) * x) ^ 2 + -b * (x - (z + b / (a + b) * x)) ^ 2) =
        Real.exp (-(a * b / (a + b)) * x ^ 2) * Real.exp (-(a + b) * z ^ 2) := by
      rw [← Real.exp_add]; congr 1; field_simp; /-> ⊢ -(a * (z * (a + b) + b * x) ^ 2) + -(b * ((a + b) * x - (z * (a + b) + b * x)) ^ 2) = (a + b) * (-(a * b * x ^ 2) + -(z ^ 2 * (a + b) ^ 2)) -/ ring
    rw [this, mul_pow]; /-> ⊢ z ^ n * ((b / (a + b)) ^ (j - n) * x ^ (j - n)) * ↑(j.choose n) * (… * Real.exp (-(a + b) * z ^ 2)) = Real.exp (-(a * b / (a + b)) * x ^ 2) * … * … -/ ring
  have i (n : ℕ) := (moment hp n).2
  --> i : ∀ (n : ℕ), Integrable (fun x => x ^ n * Real.exp (-(a + b) * x ^ 2)) volume
  have int : Integrable fun z : ℝ => (z + b / (a + b) * x) ^ j * Real.exp (-a * (z + b / (a + b) * x) ^ 2) *
      Real.exp (-b * (x - (z + b / (a + b) * x)) ^ 2) := by
    simp only [e]
    --> ⊢ Integrable (fun z => ∑ n ∈ range (j + 1), Real.exp (-(a * b / (a + b)) * x ^ 2) * (↑(j.choose n) * (b / (a + b)) ^ (j - n) * x ^ (j - n)) * (z ^ n * Real.exp (-(a + b) * z ^ 2))) volume
    exact integrable_finsetSum _ fun n _ => (i n).const_mul _
  constructor
  --> ⊢ ∫ (y : ℝ), y ^ j * Real.exp (-a * y ^ 2) * Real.exp (-b * (x - y) ^ 2) = inner a b j x
  · rw [← integral_add_right_eq_self (fun y : ℝ => y ^ j * Real.exp (-a * y ^ 2) * Real.exp (-b * (x - y) ^ 2))
      (b / (a + b) * x)]
    --> ⊢ ∫ (x_1 : ℝ), (x_1 + b / (a + b) * x) ^ j * Real.exp (-a * (x_1 + b / (a + b) * x) ^ 2) * Real.exp (-b * (x - (x_1 + b / (a + b) * x)) ^ 2) ∂volume = inner a b j x
    simp only [e]
    --> ⊢ ∫ (x_1 : ℝ), ∑ n ∈ range (j + 1), Real.exp (-(a * b / (a + b)) * x ^ 2) * (↑(j.choose n) * (b / (a + b)) ^ (j - n) * x ^ (j - n)) * (x_1 ^ n * Real.exp (-(a + b) * x_1 ^ 2)) ∂volume = inner a b j x
    rw [integral_finsetSum _ fun n _ => (i n).const_mul _, inner, mul_sum]
    --> ⊢ ∑ i ∈ range (j + 1), ∫ (a_1 : ℝ), … * (↑(j.choose i) * (b / (a + b)) ^ (j - i) * x ^ (j - i)) * (a_1 ^ i * Real.exp (-(a + b) * a_1 ^ 2)) = ∑ i ∈ range (j + 1), Real.exp (-(a * b / (a + b)) * x ^ 2) * (↑(j.choose i) * (b / (a + b)) ^ (j - i) * pw_m i (a + b) * x ^ (j - i))
    exact sum_congr rfl fun n _ => by rw [integral_const_mul, (moment hp n).1]; /-> n : ℕ;  x✝ : n ∈ range (j + 1)  ⊢ … * (↑(j.choose n) * (b / (a + b)) ^ (j - n) * x ^ (j - n)) * pw_m n (a + b) = … * (↑(j.choose n) * (b / (a + b)) ^ (j - n) * pw_m n (a + b) * x ^ (j - n)) -/ ring
  --> ⊢ Integrable (fun y => y ^ j * Real.exp (-a * y ^ 2) * Real.exp (-b * (x - y) ^ 2)) volume
  · have := int.comp_sub_right (b / (a + b) * x)
    --> this : Integrable (fun t => (t - b / (a + b) * x + b / (a + b) * x) ^ j * Real.exp (-a * (t - b / (a + b) * x + b / (a + b) * x) ^ 2) * Real.exp (-b * (x - (t - b / (a + b) * x + b / (a + b) * x)) ^ 2)) volume
    simpa only [sub_add_cancel] using this

theorem integral_outer (ha : 0 < a) (hb : 0 ≤ b) (i j : ℕ) :
    ∫ x : ℝ, x ^ i * Real.exp (-a * x ^ 2) * inner a b j x = pw_xy a b i j ∧
    Integrable fun x : ℝ => x ^ i * Real.exp (-a * x ^ 2) * inner a b j x := by
  have hp : 0 < a + a * b / (a + b) := by positivity
  have e (x : ℝ) : x ^ i * Real.exp (-a * x ^ 2) * inner a b j x = ∑ n ∈ range (j + 1),
      (Nat.choose j n * (b / (a + b)) ^ (j - n) * pw_m n (a + b)) *
        (x ^ (i + (j - n)) * Real.exp (-(a + a * b / (a + b)) * x ^ 2)) := by
    rw [inner, ← mul_assoc, mul_sum]
    --> ⊢ ∑ i_1 ∈ range (j + 1), x ^ i * Real.exp (-a * x ^ 2) * Real.exp (-(a * b / (a + b)) * x ^ 2) * (↑(j.choose i_1) * (b / (a + b)) ^ (j - i_1) * pw_m i_1 (a + b) * x ^ (j - i_1)) = …
    refine sum_congr rfl fun n _ => ?_
    --> n : ℕ;  x✝ : n ∈ range (j + 1)
    --> ⊢ … * (… * x ^ (j - n)) = ↑(j.choose n) * (b / (a + b)) ^ (j - n) * pw_m n (a + b) * …
    rw [show -(a + a * b / (a + b)) * x ^ 2 = -a * x ^ 2 + -(a * b / (a + b)) * x ^ 2 by ring, Real.exp_add, pow_add]
    --> ⊢ … = … * (x ^ i * x ^ (j - n) * (Real.exp (-a * x ^ 2) * Real.exp (-(a * b / (a + b)) * x ^ 2)))
    ring
  have m (n : ℕ) := moment hp n
  --> m : ∀ (n : ℕ), ∫ (x : ℝ), x ^ n * Real.exp (-(a + a * b / (a + b)) * x ^ 2) = pw_m n (a + a * b / (a + b)) ∧ Integrable (fun x => x ^ n * Real.exp (-(a + a * b / (a + b)) * x ^ 2)) volume
  simp only [e]
  --> ⊢ ∫ (x : ℝ), ∑ n ∈ range (j + 1), ↑(j.choose n) * (b / (a + b)) ^ (j - n) * pw_m n (a + b) * (x ^ (i + (j - n)) * Real.exp (-(a + a * b / (a + b)) * x ^ 2)) = pw_xy a b i j ∧ Integrable (fun x => ∑ n ∈ range (j + 1), ↑(j.choose n) * (b / (a + b)) ^ (j - n) * pw_m n (a + b) * (x ^ (i + (j - n)) * Real.exp (-(a + a * b / (a + b)) * x ^ 2))) volume
  refine ⟨?_, integrable_finsetSum _ fun n _ => (m _).2.const_mul _⟩
  --> ⊢ ∫ (x : ℝ), ∑ n ∈ range (j + 1), ↑(j.choose n) * (b / (a + b)) ^ (j - n) * pw_m n (a + b) * (x ^ (i + (j - n)) * Real.exp (-(a + a * b / (a + b)) * x ^ 2)) = pw_xy a b i j
  rw [integral_finsetSum _ fun n _ => (m _).2.const_mul _, pw_xy]
  --> ⊢ ∑ i_1 ∈ range (j + 1), ∫ (a_1 : ℝ), ↑(j.choose i_1) * (b / (a + b)) ^ (j - i_1) * pw_m i_1 (a + b) * (a_1 ^ (i + (j - i_1)) * Real.exp (-(a + a * b / (a + b)) * a_1 ^ 2)) = ∑ n ∈ range (j + 1), … * pw_m (i + (j - n)) (a + a * b / (a + b))
  exact sum_congr rfl fun n _ => by rw [integral_const_mul, (m _).1]
end

abbrev f (n : ℕ) : ℝ → ℝ := oscillatorMode ob_a 0 n

theorem ff (a c : ℕ) (x : ℝ) : f a x * f c x = ∑ i ∈ range (a + 1), ∑ k ∈ range (c + 1),
    (qm_oscillator ob_a a i * qm_oscillator ob_a c k) * (x ^ (i + k) * Real.exp (-ob_a * x ^ 2)) := by
  rw [f, f, oscillatorMode_eq, oscillatorMode_eq, sum_mul_sum]
  --> ⊢ ∑ i ∈ range (a + 1), ∑ j ∈ range (c + 1), qm_oscillator ob_a a i * ((x - 0) ^ i * Real.exp (-(ob_a / 2) * (x - 0) ^ 2)) * (qm_oscillator ob_a c j * ((x - 0) ^ j * Real.exp (-(ob_a / 2) * (x - 0) ^ 2))) = …
  refine sum_congr rfl fun i _ => sum_congr rfl fun k _ => ?_
  --> i : ℕ;  x✝¹ : i ∈ range (a + 1);  k : ℕ;  x✝ : k ∈ range (c + 1)
  --> ⊢ … * (qm_oscillator ob_a c k * ((x - 0) ^ k * …)) = …
  have : Real.exp (-ob_a * x ^ 2) = Real.exp (-(ob_a / 2) * x ^ 2) * Real.exp (-(ob_a / 2) * x ^ 2) := by
    rw [← Real.exp_add]; congr 1; /-> ⊢ -ob_a * x ^ 2 = -(ob_a / 2) * x ^ 2 + -(ob_a / 2) * x ^ 2 -/ ring
  rw [this, pow_add, sub_zero]; /-> ⊢ qm_oscillator ob_a a i * (x ^ i * Real.exp (-(ob_a / 2) * x ^ 2)) * (qm_oscillator ob_a c k * (x ^ k * Real.exp (-(ob_a / 2) * x ^ 2))) = … * (x ^ i * x ^ k * (Real.exp (-(ob_a / 2) * x ^ 2) * Real.exp (-(ob_a / 2) * x ^ 2))) -/ ring

def J (β : ℝ) (b d : ℕ) (x : ℝ) : ℝ := ∑ j ∈ range (b + 1), ∑ l ∈ range (d + 1),
  (qm_oscillator ob_a b j * qm_oscillator ob_a d l) * inner ob_a β (j + l) x

theorem integral_J (ha : 0 < ob_a) {β : ℝ} (hβ : 0 ≤ β) (b d : ℕ) (x : ℝ) :
    ∫ y, Real.exp (-β * (x - y) ^ 2) * (f b y * f d y) = J β b d x := by
  have e (y : ℝ) : Real.exp (-β * (x - y) ^ 2) * (f b y * f d y) = ∑ j ∈ range (b + 1), ∑ l ∈ range (d + 1),
      (qm_oscillator ob_a b j * qm_oscillator ob_a d l) *
        (y ^ (j + l) * Real.exp (-ob_a * y ^ 2) * Real.exp (-β * (x - y) ^ 2)) := by
    rw [ff, mul_sum]
    --> ⊢ ∑ i ∈ range (b + 1), Real.exp (-β * (x - y) ^ 2) * ∑ k ∈ range (d + 1), qm_oscillator ob_a b i * qm_oscillator ob_a d k * (y ^ (i + k) * Real.exp (-ob_a * y ^ 2)) = …
    refine sum_congr rfl fun j _ => ?_
    --> j : ℕ;  x✝ : j ∈ range (b + 1)
    --> ⊢ Real.exp (-β * (x - y) ^ 2) * ∑ k ∈ range (d + 1), qm_oscillator ob_a b j * qm_oscillator ob_a d k * (y ^ (j + k) * Real.exp (-ob_a * y ^ 2)) = …
    rw [mul_sum]
    --> ⊢ ∑ i ∈ range (d + 1), Real.exp (-β * (x - y) ^ 2) * (qm_oscillator ob_a b j * qm_oscillator ob_a d i * (y ^ (j + i) * Real.exp (-ob_a * y ^ 2))) = …
    exact sum_congr rfl fun l _ => by ring
  have i (n : ℕ) := integral_inner ha hβ n x
  --> i : ∀ (n : ℕ), ∫ (y : ℝ), y ^ n * Real.exp (-ob_a * y ^ 2) * Real.exp (-β * (x - y) ^ 2) = inner ob_a β n x ∧ Integrable (fun y => y ^ n * Real.exp (-ob_a * y ^ 2) * Real.exp (-β * (x - y) ^ 2)) volume
  simp only [e]
  --> ⊢ ∫ (y : ℝ), ∑ j ∈ range (b + 1), ∑ l ∈ range (d + 1), qm_oscillator ob_a b j * qm_oscillator ob_a d l * (y ^ (j + l) * Real.exp (-ob_a * y ^ 2) * Real.exp (-β * (x - y) ^ 2)) = J β b d x
  rw [integral_finsetSum _ fun j _ => integrable_finsetSum _ fun l _ => (i _).2.const_mul _]
  --> ⊢ ∑ i ∈ range (b + 1), ∫ (a : ℝ), ∑ i_1 ∈ range (d + 1), qm_oscillator ob_a b i * qm_oscillator ob_a d i_1 * (a ^ (i + i_1) * Real.exp (-ob_a * a ^ 2) * Real.exp (-β * (x - a) ^ 2)) = J β b d x
  refine sum_congr rfl fun j _ => ?_
  --> j : ℕ;  x✝ : j ∈ range (b + 1)
  --> ⊢ ∫ (a : ℝ), ∑ i ∈ range (d + 1), qm_oscillator ob_a b j * qm_oscillator ob_a d i * (a ^ (j + i) * Real.exp (-ob_a * a ^ 2) * Real.exp (-β * (x - a) ^ 2)) = ∑ l ∈ range (d + 1), qm_oscillator ob_a b j * qm_oscillator ob_a d l * inner ob_a β (j + l) x
  rw [integral_finsetSum _ fun l _ => (i _).2.const_mul _]
  --> ⊢ ∑ i ∈ range (d + 1), ∫ (a : ℝ), … = …
  exact sum_congr rfl fun l _ => by rw [integral_const_mul, (i _).1]

theorem integral_I (ha : 0 < ob_a) {t : ℕ} (hb : 0 ≤ pw_b t) (a b c d : ℕ) :
    ∫ x, f a x * f c x * J (pw_b t) b d x = pw_I t a b c d := by
  have e (x : ℝ) : f a x * f c x * J (pw_b t) b d x = ∑ i ∈ range (a + 1), ∑ k ∈ range (c + 1),
      ∑ j ∈ range (b + 1), ∑ l ∈ range (d + 1),
      (qm_oscillator ob_a a i * qm_oscillator ob_a c k * qm_oscillator ob_a b j * qm_oscillator ob_a d l) *
        (x ^ (i + k) * Real.exp (-ob_a * x ^ 2) * inner ob_a (pw_b t) (j + l) x) := by
    rw [ff, J, sum_mul]
    --> ⊢ ∑ i ∈ range (a + 1), (∑ k ∈ range (c + 1), … * (x ^ (i + k) * Real.exp (-ob_a * x ^ 2))) * ∑ j ∈ range (b + 1), ∑ l ∈ range (d + 1), qm_oscillator ob_a b j * qm_oscillator ob_a d l * inner ob_a (pw_b t) (j + l) x = ∑ i ∈ range (a + 1), ∑ k ∈ range (c + 1), ∑ j ∈ range (b + 1), ∑ l ∈ range (d + 1), qm_oscillator ob_a a i * qm_oscillator ob_a c k * qm_oscillator ob_a b j * qm_oscillator ob_a d l * …
    refine sum_congr rfl fun i _ => ?_
    --> i : ℕ;  x✝ : i ∈ range (a + 1)  ⊢ (long)
    rw [sum_mul]
    --> ⊢ ∑ i_1 ∈ range (c + 1), qm_oscillator ob_a a i * qm_oscillator ob_a c i_1 * (x ^ (i + i_1) * Real.exp (-ob_a * x ^ 2)) * … = …
    refine sum_congr rfl fun k _ => ?_
    --> k : ℕ;  x✝ : k ∈ range (c + 1)
    --> ⊢ … * (x ^ (i + k) * Real.exp (-ob_a * x ^ 2)) * ∑ j ∈ range (b + 1), ∑ l ∈ range (d + 1), qm_oscillator ob_a b j * qm_oscillator ob_a d l * inner ob_a (pw_b t) (j + l) x = ∑ j ∈ range (b + 1), ∑ l ∈ range (d + 1), qm_oscillator ob_a a i * qm_oscillator ob_a c k * qm_oscillator ob_a b j * qm_oscillator ob_a d l * …
    rw [mul_sum]
    --> ⊢ ∑ i_1 ∈ range (b + 1), … * ∑ l ∈ range (d + 1), qm_oscillator ob_a b i_1 * qm_oscillator ob_a d l * inner ob_a (pw_b t) (i_1 + l) x = …
    refine sum_congr rfl fun j _ => ?_
    --> j : ℕ;  x✝ : j ∈ range (b + 1)
    --> ⊢ … * ∑ l ∈ range (d + 1), qm_oscillator ob_a b j * qm_oscillator ob_a d l * inner ob_a (pw_b t) (j + l) x = …
    rw [mul_sum]
    --> ⊢ ∑ i_1 ∈ range (d + 1), … * (qm_oscillator ob_a b j * qm_oscillator ob_a d i_1 * inner ob_a (pw_b t) (j + i_1) x) = …
    exact sum_congr rfl fun l _ => by ring
  have o (i j : ℕ) := integral_outer ha hb i j
  --> o : ∀ (i j : ℕ), ∫ (x : ℝ), x ^ i * Real.exp (-ob_a * x ^ 2) * inner ob_a (pw_b t) j x = pw_xy ob_a (pw_b t) i j ∧ Integrable (fun x => x ^ i * Real.exp (-ob_a * x ^ 2) * inner ob_a (pw_b t) j x) volume
  have i1 (i k j l : ℕ) (z : ℝ) := (o (i + k) (j + l)).2.const_mul z
  --> i1 : ∀ (i k j l : ℕ) (z : ℝ), Integrable (fun x => z * (x ^ (i + k) * Real.exp (-ob_a * x ^ 2) * inner ob_a (pw_b t) (j + l) x)) volume
  simp only [e]
  --> ⊢ ∫ (x : ℝ), ∑ i ∈ range (a + 1), ∑ k ∈ range (c + 1), ∑ j ∈ range (b + 1), ∑ l ∈ range (d + 1), qm_oscillator ob_a a i * qm_oscillator ob_a c k * qm_oscillator ob_a b j * qm_oscillator ob_a d l * (x ^ (i + k) * Real.exp (-ob_a * x ^ 2) * inner ob_a (pw_b t) (j + l) x) = pw_I t a b c d
  rw [integral_finsetSum _ fun i _ => integrable_finsetSum _ fun k _ => integrable_finsetSum _ fun j _ =>
    integrable_finsetSum _ fun l _ => i1 i k j l _]
  --> ⊢ ∑ i ∈ range (a + 1), ∫ (a_1 : ℝ), ∑ i_1 ∈ range (c + 1), ∑ i_2 ∈ range (b + 1), ∑ i_3 ∈ range (d + 1), qm_oscillator ob_a a i * qm_oscillator ob_a c i_1 * qm_oscillator ob_a b i_2 * qm_oscillator ob_a d i_3 * (a_1 ^ (i + i_1) * Real.exp (-ob_a * a_1 ^ 2) * inner ob_a (pw_b t) (i_2 + i_3) a_1) = pw_I t a b c d
  refine sum_congr rfl fun i _ => ?_
  --> i : ℕ;  x✝ : i ∈ range (a + 1)
  --> ⊢ … = ∑ k ∈ range (c + 1), ∑ j ∈ range (b + 1), ∑ l ∈ range (d + 1), qm_oscillator ob_a a i * qm_oscillator ob_a c k * qm_oscillator ob_a b j * qm_oscillator ob_a d l * pw_xyt t (i + k) (j + l)
  rw [integral_finsetSum _ fun k _ => integrable_finsetSum _ fun j _ => integrable_finsetSum _ fun l _ => i1 i k j l _]
  --> ⊢ ∑ i_1 ∈ range (c + 1), ∫ (a_1 : ℝ), … = …
  refine sum_congr rfl fun k _ => ?_
  --> k : ℕ;  x✝ : k ∈ range (c + 1)
  --> ⊢ ∫ (a_1 : ℝ), ∑ i_1 ∈ range (b + 1), ∑ i_2 ∈ range (d + 1), … * qm_oscillator ob_a b i_1 * qm_oscillator ob_a d i_2 * (a_1 ^ (i + k) * Real.exp (-ob_a * a_1 ^ 2) * inner ob_a (pw_b t) (i_1 + i_2) a_1) = ∑ j ∈ range (b + 1), ∑ l ∈ range (d + 1), qm_oscillator ob_a a i * qm_oscillator ob_a c k * qm_oscillator ob_a b j * qm_oscillator ob_a d l * pw_xyt t (i + k) (j + l)
  rw [integral_finsetSum _ fun j _ => integrable_finsetSum _ fun l _ => i1 i k j l _]
  --> ⊢ ∑ i_1 ∈ range (b + 1), ∫ (a_1 : ℝ), … = …
  refine sum_congr rfl fun j _ => ?_
  --> j : ℕ;  x✝ : j ∈ range (b + 1)
  --> ⊢ ∫ (a_1 : ℝ), ∑ i_1 ∈ range (d + 1), … * qm_oscillator ob_a d i_1 * (a_1 ^ (i + k) * Real.exp (-ob_a * a_1 ^ 2) * inner ob_a (pw_b t) (j + i_1) a_1) = ∑ l ∈ range (d + 1), qm_oscillator ob_a a i * qm_oscillator ob_a c k * qm_oscillator ob_a b j * qm_oscillator ob_a d l * pw_xyt t (i + k) (j + l)
  rw [integral_finsetSum _ fun l _ => i1 i k j l _]
  --> ⊢ ∑ i_1 ∈ range (d + 1), ∫ (a_1 : ℝ), … = …
  exact sum_congr rfl fun l _ => by rw [integral_const_mul, (o _ _).1]; /-> l : ℕ;  x✝ : l ∈ range (d + 1)  ⊢ … * pw_xy ob_a (pw_b t) (i + k) (j + l) = qm_oscillator ob_a a i * qm_oscillator ob_a c k * qm_oscillator ob_a b j * qm_oscillator ob_a d l * pw_xyt t (i + k) (j + l) -/ rfl

/-! ## Two electrons -/
/-- A product of two orbitals. -/
def B (p : ℕ) (y : Config 2) : ℝ := χ (p / mb_n) (y 0) * χ (p % mb_n) (y 1)

theorem trial_χ (ha : 0 < ob_a) (a : ℕ) : Trial (χ a) := trial_oscillatorState (fun _ => ha) _ _

theorem rapid_B (ha : 0 < ob_a) (p : ℕ) : Rapid (B p) := by
  have := trial_χ ha (p / mb_n)
  --> this : Trial (χ (p / mb_n))
  have := trial_χ ha (p % mb_n)
  --> this : Trial (χ (p % mb_n))
  unfold B; /-> ⊢ Rapid fun y => χ (p / mb_n) (y 0) * χ (p % mb_n) (y 1) -/ fun_prop

theorem integrable_BB (ha : 0 < ob_a) (p r : ℕ) : Integrable fun y => B p y * B r y := by
  have := rapid_B ha p
  --> this : Rapid (B p)
  have := rapid_B ha r
  --> this : Rapid (B r)
  fun_prop

theorem integrable_exp (ha : 0 < ob_a) {β : ℝ} (hβ : 0 ≤ β) (p r : ℕ) :
    Integrable fun y : Config 2 => Real.exp (-β * ‖y 0 - y 1‖ ^ 2) * (B p y * B r y) := by
  refine (integrable_BB ha p r).bdd_mul (c := 1) (by fun_prop) (.of_forall fun y => ?_)
  --> y : Config 2  ⊢ ‖Real.exp (-β * ‖y 0 - y 1‖ ^ 2)‖ ≤ 1
  rw [Real.norm_eq_abs, abs_of_pos (Real.exp_pos _)]
  --> ⊢ Real.exp (-β * ‖y 0 - y 1‖ ^ 2) ≤ 1
  exact Real.exp_le_one_iff.2 (by nlinarith [sq_nonneg ‖y 0 - y 1‖])

theorem gauss_integral (ha : 0 < ob_a) {t : ℕ} (hb : 0 ≤ pw_b t) (p r : ℕ) :
    ∫ y : Config 2, Real.exp (-pw_b t * ‖y 0 - y 1‖ ^ 2) * (B p y * B r y) =
      ∏ k : Fin 3, pw_I t (pw_d (p / mb_n) k) (pw_d (p % mb_n) k) (pw_d (r / mb_n) k) (pw_d (r % mb_n) k) := by
  rw [(integral_two_particles (integrable_exp ha hb p r)).1]
  --> ⊢ ∫ (y : Space) (z : Space), Real.exp (-pw_b t * ‖![y, z] 0 - ![y, z] 1‖ ^ 2) * (B p ![y, z] * B r ![y, z]) = …
  have inn (y : Space) : ∫ z : Space, Real.exp (-pw_b t * ‖y - z‖ ^ 2) * (χ (p % mb_n) z * χ (r % mb_n) z) =
      ∏ k : Fin 3, J (pw_b t) (pw_d (p % mb_n) k) (pw_d (r % mb_n) k) (y k) := by
    let F (k : Fin 3) (s : ℝ) : ℝ := Real.exp (-pw_b t * (y k - s) ^ 2) *
      (f (pw_d (p % mb_n) k) s * f (pw_d (r % mb_n) k) s)
    have key (z : Space) : Real.exp (-pw_b t * ‖y - z‖ ^ 2) * (χ (p % mb_n) z * χ (r % mb_n) z) = ∏ k, F k (z k) := by
      simp only [F, HermiteGaussian.exp_norm_sq, χ, φ, oscillatorState, prod_mul_distrib, PiLp.zero_apply,
        PiLp.sub_apply]
      --> ⊢ (∏ k, Real.exp (-pw_b t * (y.ofLp k - z.ofLp k) ^ 2)) * ((∏ k, oscillatorMode ob_a 0 (d (mb_i (p % mb_n)) k) (z.ofLp k)) * ∏ k, oscillatorMode ob_a 0 (d (mb_i (r % mb_n)) k) (z.ofLp k)) = (∏ x, Real.exp (-pw_b t * (y.ofLp x - z.ofLp x) ^ 2)) * ((∏ x, f (pw_d (p % mb_n) ↑x) (z.ofLp x)) * ∏ x, f (pw_d (r % mb_n) ↑x) (z.ofLp x))
      rfl
    rw [integral_congr_ae (.of_forall key)]
    --> ⊢ ∫ (a : Space), ∏ k, F k (a.ofLp k) = ∏ k, J (pw_b t) (pw_d (p % mb_n) ↑k) (pw_d (r % mb_n) ↑k) (y.ofLp k)
    refine (HermiteGaussian.integral_prod_coord F).trans ?_
    --> ⊢ ∏ k, ∫ (x : ℝ), F k x = ∏ k, J (pw_b t) (pw_d (p % mb_n) ↑k) (pw_d (r % mb_n) ↑k) (y.ofLp k)
    exact prod_congr rfl fun k _ => integral_J ha hb _ _ _
  have e (y : Space) : ∫ z : Space, Real.exp (-pw_b t * ‖(![y, z] : Config 2) 0 - (![y, z] : Config 2) 1‖ ^ 2) *
      (B p ![y, z] * B r ![y, z]) = χ (p / mb_n) y * χ (r / mb_n) y *
        ∏ k : Fin 3, J (pw_b t) (pw_d (p % mb_n) k) (pw_d (r % mb_n) k) (y k) := by
    rw [← inn, ← integral_const_mul]
    --> ⊢ … = ∫ (a : Space), χ (p / mb_n) y * χ (r / mb_n) y * (Real.exp (-pw_b t * ‖y - a‖ ^ 2) * (χ (p % mb_n) a * χ (r % mb_n) a))
    refine integral_congr_ae (.of_forall fun z => ?_)
    --> z : Space  ⊢ (fun z => …) z = (fun a => …) z
    simp only [B, Matrix.cons_val_zero, Matrix.cons_val_one]
    --> ⊢ Real.exp (-pw_b t * ‖y - z‖ ^ 2) * (χ (p / mb_n) y * χ (p % mb_n) z * (χ (r / mb_n) y * χ (r % mb_n) z)) = χ (p / mb_n) y * χ (r / mb_n) y * (Real.exp (-pw_b t * ‖y - z‖ ^ 2) * (χ (p % mb_n) z * χ (r % mb_n) z))
    ring
  rw [integral_congr_ae (.of_forall e)]
  --> ⊢ ∫ (a : Space), χ (p / mb_n) a * χ (r / mb_n) a * ∏ k, J (pw_b t) (pw_d (p % mb_n) ↑k) (pw_d (r % mb_n) ↑k) (a.ofLp k) = …
  let F (k : Fin 3) (s : ℝ) : ℝ := f (pw_d (p / mb_n) k) s * f (pw_d (r / mb_n) k) s *
    J (pw_b t) (pw_d (p % mb_n) k) (pw_d (r % mb_n) k) s
  have key (y : Space) : χ (p / mb_n) y * χ (r / mb_n) y *
      ∏ k : Fin 3, J (pw_b t) (pw_d (p % mb_n) k) (pw_d (r % mb_n) k) (y k) = ∏ k, F k (y k) := by
    simp only [F, χ, φ, oscillatorState, prod_mul_distrib, PiLp.zero_apply]
    --> ⊢ ((∏ k, oscillatorMode ob_a 0 (d (mb_i (p / mb_n)) k) (y.ofLp k)) * ∏ k, oscillatorMode ob_a 0 (d (mb_i (r / mb_n)) k) (y.ofLp k)) * ∏ x, J (pw_b t) (pw_d (p % mb_n) ↑x) (pw_d (r % mb_n) ↑x) (y.ofLp x) = ((∏ x, f (pw_d (p / mb_n) ↑x) (y.ofLp x)) * ∏ x, f (pw_d (r / mb_n) ↑x) (y.ofLp x)) * ∏ x, J (pw_b t) (pw_d (p % mb_n) ↑x) (pw_d (r % mb_n) ↑x) (y.ofLp x)
    rfl
  rw [integral_congr_ae (.of_forall key)]
  --> ⊢ ∫ (a : Space), ∏ k, F k (a.ofLp k) = …
  refine (HermiteGaussian.integral_prod_coord F).trans ?_
  --> ⊢ ∏ k, ∫ (x : ℝ), F k x = …
  exact prod_congr rfl fun k _ => integral_I ha hb _ _ _ _

theorem q_integral (ha : 0 < ob_a) (hb : ∀ t < pw_L + 1, 0 ≤ pw_b t) (p r : ℕ) :
    ∫ y : Config 2, q ‖y 0 - y 1‖ * (B p y * B r y) = pw_G p r ∧
    Integrable fun y : Config 2 => q ‖y 0 - y 1‖ * (B p y * B r y) := by
  have i (t) (ht : t ∈ range (pw_L + 1)) := (integrable_exp ha (hb t (mem_range.1 ht)) p r).const_mul (pw_k t)
  --> i : ∀ t ∈ range (pw_L + 1), Integrable (fun x => pw_k t * (Real.exp (-pw_b t * ‖x 0 - x 1‖ ^ 2) * (B p x * B r x))) volume
  simp only [q, sum_mul, mul_assoc]
  --> ⊢ ∫ (y : Config 2), ∑ x ∈ range (pw_L + 1), pw_k x * (Real.exp (-pw_b x * ‖y 0 - y 1‖ ^ 2) * (B p y * B r y)) = pw_G p r ∧ Integrable (fun y => ∑ x ∈ range (pw_L + 1), pw_k x * (Real.exp (-pw_b x * ‖y 0 - y 1‖ ^ 2) * (B p y * B r y))) volume
  refine ⟨?_, integrable_finsetSum _ i⟩
  --> ⊢ ∫ (y : Config 2), ∑ x ∈ range (pw_L + 1), pw_k x * (Real.exp (-pw_b x * ‖y 0 - y 1‖ ^ 2) * (B p y * B r y)) = pw_G p r
  rw [integral_finsetSum _ i]
  --> ⊢ ∑ i ∈ range (pw_L + 1), ∫ (a : Config 2), pw_k i * (Real.exp (-pw_b i * ‖a 0 - a 1‖ ^ 2) * (B p a * B r a)) = pw_G p r
  exact sum_congr rfl fun t ht => by
    --> t : ℕ;  ht : t ∈ range (pw_L + 1)
    --> ⊢ ∫ (a : Config 2), pw_k t * (Real.exp (-pw_b t * ‖a 0 - a 1‖ ^ 2) * (B p a * B r a)) = pw_k t * (pw_I t (pw_d (p / mb_n) 0) (pw_d (p % mb_n) 0) (pw_d (r / mb_n) 0) (pw_d (r % mb_n) 0) * pw_I t (pw_d (p / mb_n) 1) (pw_d (p % mb_n) 1) (pw_d (r / mb_n) 1) (pw_d (r % mb_n) 1) * pw_I t (pw_d (p / mb_n) 2) (pw_d (p % mb_n) 2) (pw_d (r / mb_n) 2) (pw_d (r % mb_n) 2))
    rw [integral_const_mul, gauss_integral ha (hb t (mem_range.1 ht)), Fin.prod_univ_three]; /-> ⊢ pw_k t * (pw_I t (pw_d (p / mb_n) ↑0) (pw_d (p % mb_n) ↑0) (pw_d (r / mb_n) ↑0) (pw_d (r % mb_n) ↑0) * pw_I t (pw_d (p / mb_n) ↑1) (pw_d (p % mb_n) ↑1) (pw_d (r / mb_n) ↑1) (pw_d (r % mb_n) ↑1) * pw_I t (pw_d (p / mb_n) ↑2) (pw_d (p % mb_n) ↑2) (pw_d (r / mb_n) ↑2) (pw_d (r % mb_n) ↑2)) = … -/ rfl

theorem tempered_w (h : Facts) {E : Type*} [NormedAddCommGroup E] [NormedSpace ℝ E]
    {A : E → Space} (hA : Tempered A) : Tempered fun y => w ‖A y‖ := by
  have t (l) (hl : l ∈ range pw_J) : Tempered fun y => Real.exp (-pw_s l * ‖A y‖ ^ 2) :=
    Tempered.gaussian hA (h.1.2.1 l (mem_range.1 hl)).le
  exact .sum _ fun l hl => by have := t l hl; /-> l : ℕ;  hl : l ∈ range pw_J;  this : Tempered fun y => Real.exp (-pw_s l * ‖A y‖ ^ 2)  ⊢ Tempered fun y => pw_w l * Real.exp (-pw_s l * ‖A y‖ ^ 2) -/ fun_prop

theorem pair (ha : 0 < ob_a) (h : Facts) (u : Config 2 → ℝ) (hu : Test u) :
    ∑ p ∈ range mb_nn, ∑ r ∈ range mb_nn, pw_M p r * ((∫ y, B p y * u y) * ∫ y, B r y * u y) ≤
      (∫ y, w ‖y 0 - y 1‖ * u y ^ 2) + pw_lam * ∫ y, u y ^ 2 := by
  have hpos : ∀ᵐ y : Config 2, 0.001 ≤ q ‖y 0 - y 1‖ ∧ 1 ≤ (w ‖y 0 - y 1‖ + pw_lam) * q ‖y 0 - y 1‖ :=
    ae_distinct.mono fun y hy => by
      --> y : Config 2;  hy : ∀ (i j : Fin 2), i ≠ j → y i ≠ y j
      --> ⊢ 1e-3 ≤ q ‖y 0 - y 1‖ ∧ 1 ≤ (w ‖y 0 - y 1‖ + pw_lam) * q ‖y 0 - y 1‖
      have := norm_pos_iff.2 (sub_ne_zero.2 (hy 0 1 (by decide)))
      --> this : 0 < ‖y 0 - y 1‖
      exact ⟨q_pos h this, product h this⟩
  have hb := h.2.1
  --> hb : ∀ t < pw_L + 1, 0 ≤ pw_b t
  have hu2 : Integrable fun x => u x ^ 2 := by fun_prop
  have mq : Measurable fun y : Config 2 => q ‖y 0 - y 1‖ := by unfold q; /-> ⊢ Measurable fun y => ∑ t ∈ range (pw_L + 1), pw_k t * Real.exp (-pw_b t * ‖y 0 - y 1‖ ^ 2) -/ fun_prop
  have iq : Integrable fun y : Config 2 => (q ‖y 0 - y 1‖)⁻¹ * u y ^ 2 :=
    hu2.bdd_mul (c := 1000) mq.inv.aestronglyMeasurable
      (hpos.mono fun x hx => by
        --> x : Config 2;  hx : 1e-3 ≤ q ‖x 0 - x 1‖ ∧ 1 ≤ (w ‖x 0 - x 1‖ + pw_lam) * q ‖x 0 - x 1‖
        --> ⊢ ‖(q ‖x 0 - x 1‖)⁻¹‖ ≤ 1000
        rw [Real.norm_eq_abs, abs_of_pos (inv_pos.2 (by linarith [hx.1]))]
        --> ⊢ (q ‖x 0 - x 1‖)⁻¹ ≤ 1000
        exact inv_le_of_inv_le₀ (by norm_num) (by norm_num; /-> ⊢ 1 / 1000 ≤ q ‖x 0 - x 1‖ -/ linarith [hx.1]))
  set b : ℕ → ℝ := fun p => ∫ y, B p y * u y with hb_def
  have bz := bazley (W := fun y : Config 2 => (q ‖y 0 - y 1‖)⁻¹) (f := u) (g := B) (n := mb_nn)
    (hpos.mono fun x hx => inv_pos.2 (by linarith [hx.1])) iq
    (fun i _ => by have := rapid_B ha i; /-> i : ℕ;  x✝ : i < mb_nn;  this : Rapid (B i)  ⊢ Integrable (fun x => B i x * u x) volume -/ fun_prop)
    (fun i _ j _ => by simpa only [inv_inv] using (q_integral ha hb i j).2)
    (fun i => ∑ a ∈ range mb_nn, b a * pw_X a i)
  --> bz : ((2 * ∑ i ∈ range mb_nn, (∑ a ∈ range mb_nn, b a * pw_X a i) * ∫ (x : Config 2), B i x * u x) - quad mb_nn (fun i j => ∫ (x : Config 2), (q ‖x 0 - x 1‖)⁻¹⁻¹ * (B i x * B j x)) fun i => ∑ a ∈ range mb_nn, b a * pw_X a i) ≤ ∫ (x : Config 2), (q ‖x 0 - x 1‖)⁻¹ * u x ^ 2
  simp only [inv_inv, fun i j => (q_integral ha hb i j).1] at bz
  --> bz : (… - quad mb_nn (fun i j => pw_G i j) …) ≤ …
  have iw : Integrable fun y : Config 2 => w ‖y 0 - y 1‖ * u y ^ 2 :=
    ((tempered_w h (A := fun y : Config 2 => y 0 - y 1) (by fun_prop)).weight.mul_rapid (hu.pow 2).rapid).integrable
  have mono : ∫ y : Config 2, (q ‖y 0 - y 1‖)⁻¹ * u y ^ 2 ≤
      (∫ y : Config 2, w ‖y 0 - y 1‖ * u y ^ 2) + pw_lam * ∫ y, u y ^ 2 := by
    rw [← integral_const_mul, ← integral_add iw (hu2.const_mul _)]
    --> ⊢ ∫ (y : Config 2), (q ‖y 0 - y 1‖)⁻¹ * u y ^ 2 ≤ ∫ (a : Config 2), w ‖a 0 - a 1‖ * u a ^ 2 + pw_lam * u a ^ 2
    refine integral_mono_ae iq (iw.add (hu2.const_mul _)) (hpos.mono fun x hx => ?_)
    --> x : Config 2;  hx : 1e-3 ≤ q ‖x 0 - x 1‖ ∧ 1 ≤ (w ‖x 0 - x 1‖ + pw_lam) * q ‖x 0 - x 1‖
    --> ⊢ (fun y => (q ‖y 0 - y 1‖)⁻¹ * u y ^ 2) x ≤ (fun a => w ‖a 0 - a 1‖ * u a ^ 2 + pw_lam * u a ^ 2) x
    have hq : 0 < q ‖x 0 - x 1‖ := by linarith [hx.1]
    have := mul_le_mul_of_nonneg_right ((inv_le_iff_one_le_mul₀ hq).2 hx.2) (sq_nonneg (u x))
    --> this : (q ‖x 0 - x 1‖)⁻¹ * u x ^ 2 ≤ (w ‖x 0 - x 1‖ + pw_lam) * u x ^ 2
    simp only [Pi.add_apply]
    --> ⊢ (q ‖x 0 - x 1‖)⁻¹ * u x ^ 2 ≤ w ‖x 0 - x 1‖ * u x ^ 2 + pw_lam * u x ^ 2
    linarith
  refine le_trans (le_of_eq ?_) (bz.trans mono)
  --> ⊢ … = (2 * ∑ i ∈ range mb_nn, (∑ a ∈ range mb_nn, b a * pw_X a i) * ∫ (x : Config 2), B i x * u x) - quad mb_nn (fun i j => pw_G i j) fun i => ∑ a ∈ range mb_nn, b a * pw_X a i
  rw [quad_conj]
  --> ⊢ … = … - ∑ a ∈ range mb_nn, ∑ b_1 ∈ range mb_nn, (b a * ∑ i ∈ range mb_nn, ∑ j ∈ range mb_nn, pw_X a i * pw_G i j * pw_X b_1 j) * b b_1
  have q2 : quad mb_nn (fun i j => 2 * pw_X i j) b =
      2 * ∑ i ∈ range mb_nn, (∑ a ∈ range mb_nn, b a * pw_X a i) * b i := by
    rw [quad_mul, quad, sum_comm]
    --> ⊢ 2 * ∑ y ∈ range mb_nn, ∑ x ∈ range mb_nn, b x * pw_X x y * b y = …
    simp only [sum_mul]
  have q3 : quad mb_nn (fun i j => ∑ l ∈ range mb_nn, pw_T i l * pw_X j l) b =
      ∑ a ∈ range mb_nn, ∑ c ∈ range mb_nn, b a * (∑ i ∈ range mb_nn, ∑ j ∈ range mb_nn,
        pw_X a i * pw_G i j * pw_X c j) * b c := by
    refine sum_congr rfl fun a _ => sum_congr rfl fun c _ => ?_
    --> a : ℕ;  x✝¹ : a ∈ range mb_nn;  c : ℕ;  x✝ : c ∈ range mb_nn  ⊢ b a * … a c * b c = …
    congr 2
    --> ⊢ (fun i j => ∑ l ∈ range mb_nn, pw_T i l * pw_X j l) a c = ∑ i ∈ range mb_nn, ∑ j ∈ range mb_nn, pw_X a i * pw_G i j * pw_X c j
    rw [sum_comm]
    --> ⊢ … = ∑ y ∈ range mb_nn, ∑ x ∈ range mb_nn, pw_X a x * pw_G x y * pw_X c y
    exact sum_congr rfl fun l _ => by rw [pw_T, sum_mul]
  refine Eq.trans ?_ (congrArg₂ (· - ·) q2 q3)
  --> ⊢ … = quad mb_nn (fun i j => 2 * pw_X i j) b - quad mb_nn (fun i j => ∑ l ∈ range mb_nn, pw_T i l * pw_X j l) b
  rw [← quad_sub]
  --> ⊢ … = quad mb_nn (fun i j => 2 * pw_X i j - …) b
  exact sum_congr rfl fun a _ => sum_congr rfl fun c _ => by rw [pw_M]; /-> a : ℕ;  x✝¹ : a ∈ range mb_nn;  c : ℕ;  x✝ : c ∈ range mb_nn  ⊢ (2 * pw_X a c - ∑ l ∈ range mb_nn, pw_T a l * pw_X c l) * ((∫ (y : Config 2), B a y * u y) * ∫ (y : Config 2), B c y * u y) = b a * … a c * b c -/ ring
end PairW
end
end

-- Module Many
def Many.Facts : Prop :=
  (Numerics.psd (Numerics.«mb_nn» + (1 : ℕ)) fun «i» «j» : ℕ => (Numerics.«mb_Y» «i» «j»)) ∧
  (Numerics.psd Numerics.«mb_nn» fun «p» «r» : ℕ => ((Numerics.«pw_M» «p» «r») - ((2 : ℝ) * (Numerics.«mb_Y» ((((«p» / Numerics.«mb_n») * Numerics.«mb_n») + («r» / Numerics.«mb_n»)) + (1 : ℕ)) ((((«r» % Numerics.«mb_n») * Numerics.«mb_n») + («p» % Numerics.«mb_n»)) + (1 : ℕ)))))) ∧
  (Numerics.psd Numerics.«mb_n» fun «a» «b» : ℕ => (Numerics.«mb_T» «a» «b»)) ∧
  (Numerics.psd Numerics.«mb_n» fun «a» «b» : ℕ => ((Numerics.«mb_T» «a» «b») - (Numerics.«mb_Z» «a» «b»))) ∧
  True
section
noncomputable section
namespace Many
open QM Finset Numerics MeasureTheory OneBody PairW
open Numerics (psd)

section
variable {n : ℕ} {count : ℕ → ℕ} (m : SpinOrbitals (· / n) count)
theorem occ {T : ℕ → ℕ → ℝ} (h : psd n T) : 0 ≤ ∑ a ∈ range n, ∑ b ∈ range n, T a b * Fin2.g m a b := by
  have e : ∑ a ∈ range n, ∑ b ∈ range n, T a b * Fin2.g m a b =
      ∑ s ∈ range 2, ∑ a ∈ range n, ∑ b ∈ range n, T a b * m.γ (s * n + a) (s * n + b) := by
    simp only [Fin2.g, mul_sum]
    --> ⊢ ∑ x ∈ range n, ∑ b ∈ range n, ∑ i ∈ range 2, T x b * m.γ (i * n + x) (i * n + b) = …
    simp only [sum_comm (s := range n) (t := range 2)]
  rw [e]
  --> ⊢ 0 ≤ ∑ s ∈ range 2, ∑ a ∈ range n, ∑ b ∈ range n, T a b * m.γ (s * n + a) (s * n + b)
  exact sum_nonneg fun s _ => Fock.sum_inner_nonneg h fun a => m.a (s * n + a) m.Ψ
end

theorem four (n : ℕ) (F : ℕ → ℕ → ℕ → ℕ → ℝ) :
    ∑ p ∈ range (n * n), ∑ r ∈ range (n * n), F (p / n) (p % n) (r / n) (r % n) =
      ∑ a ∈ range n, ∑ b ∈ range n, ∑ c ∈ range n, ∑ d ∈ range n, F a b c d := by
  rw [sum_range_div_mod n n fun a b => ∑ r ∈ range (n * n), F a b (r / n) (r % n)]
  exact sum_congr rfl fun a _ => sum_congr rfl fun b _ => sum_range_div_mod n n (F a b)

theorem swap {κ : Type*} (A : Finset ℕ) (M : ℕ → ℕ → ℝ) (T : Finset κ) (Y : κ → ℕ → ℕ → ℝ) :
    ∑ p ∈ A, ∑ r ∈ A, M p r * ∑ k ∈ T, Y k p r = ∑ k ∈ T, ∑ p ∈ A, ∑ r ∈ A, M p r * Y k p r := by
  simp only [mul_sum]
  --> ⊢ ∑ x ∈ A, ∑ x_1 ∈ A, ∑ i ∈ T, M x x_1 * Y i x x_1 = ∑ k ∈ T, ∑ p ∈ A, ∑ r ∈ A, M p r * Y k p r
  exact (sum_congr rfl fun p _ => sum_comm).trans sum_comm

theorem reorder (A S : Finset ℕ) (M : ℕ → ℕ → ℝ) (I : ℕ → Fin 12 → Prop) (J : ℕ → Fin 12 → Fin 12 → Prop)
    [∀ s, DecidablePred (I s)] [∀ s i, DecidablePred (J s i)] (X : Fin 12 → Fin 12 → ℕ → ℕ → ℝ) :
    ∑ p ∈ A, ∑ r ∈ A, M p r * ∑ s ∈ S, ∑ t ∈ S, ∑ i with I s i, ∑ j with J t i j, X i j p r =
      ∑ s ∈ S, ∑ t ∈ S, ∑ i with I s i, ∑ j with J t i j, ∑ p ∈ A, ∑ r ∈ A, M p r * X i j p r := by
  refine (swap A M S fun s p r => ∑ t ∈ S, ∑ i with I s i, ∑ j with J t i j, X i j p r).trans
    (sum_congr rfl fun s _ => ?_)
  --> s : ℕ;  x✝ : s ∈ S  ⊢ ∑ p ∈ A, ∑ r ∈ A, M p r * … = …
  refine (swap A M S fun t p r => ∑ i with I s i, ∑ j with J t i j, X i j p r).trans (sum_congr rfl fun t _ => ?_)
  --> t : ℕ;  x✝ : t ∈ S  ⊢ ∑ p ∈ A, ∑ r ∈ A, M p r * … = …
  refine (swap A M _ fun i p r => ∑ j with J t i j, X i j p r).trans (sum_congr rfl fun i _ => ?_)
  --> i : Fin 12;  x✝ : i ∈ {i | I s i}
  --> ⊢ ∑ p ∈ A, ∑ r ∈ A, M p r * ∑ j with J t i j, X i j p r = ∑ j with J t i j, ∑ p ∈ A, ∑ r ∈ A, M p r * X i j p r
  exact swap A M _ fun j p r => X i j p r

theorem finite (h : Facts) {count : ℕ → ℕ} (m : SpinOrbitals (· / mb_n) count) :
    -mb_Y 0 0 - 2 * ∑ a ∈ range mb_n, mb_T a a ≤
      -(∑ a ∈ range mb_n, ∑ b ∈ range mb_n, mb_M a b * Fin2.g m a b) + (∑ p ∈ range mb_nn, ∑ r ∈ range mb_nn,
        pw_M p r * Fin2.G m (p / mb_n) (p % mb_n) (r / mb_n) (r % mb_n)) / 2 := by
  obtain ⟨hY, hR, hT, hZ, -⟩ := h
  --> hY : psd (mb_nn + 1) fun i j => mb_Y i j
  --> hR : psd mb_nn fun p r => pw_M p r - 2 * mb_Y (p / mb_n * mb_n + r / mb_n + 1) (r % mb_n * mb_n + p % mb_n + 1)
  --> hT : psd mb_n fun a b => mb_T a b;  hZ : psd mb_n fun a b => mb_T a b - mb_Z a b
  have nn : mb_nn = mb_n * mb_n := rfl
  rw [nn] at *
  --> nn : mb_n * mb_n = mb_n * mb_n
  --> ⊢ … ≤ … + (∑ p ∈ range (mb_n * mb_n), ∑ r ∈ range (mb_n * mb_n), …) / 2
  have n0 : 0 < mb_n := by decide
  have c1 := Fin2.P m hR
  --> c1 : 0 ≤ ∑ p ∈ range (mb_n * mb_n), ∑ q ∈ range (mb_n * mb_n), (pw_M p q - 2 * mb_Y (p / mb_n * mb_n + q / mb_n + 1) (q % mb_n * mb_n + p % mb_n + 1)) * Fin2.G m (p / mb_n) (p % mb_n) (q / mb_n) (q % mb_n)
  have c2 := Fin2.Gc m n0 hY
  --> c2 : 0 ≤ ∑ a ∈ range mb_n, ∑ b ∈ range mb_n, ∑ c ∈ range mb_n, ∑ d ∈ range mb_n, mb_Y (a * mb_n + b + 1) (c * mb_n + d + 1) * ((if b = d then Fin2.g m a c else 0) + Fin2.G m a d b c) + ∑ a ∈ range mb_n, ∑ b ∈ range mb_n, (mb_Y 0 (a * mb_n + b + 1) + mb_Y (a * mb_n + b + 1) 0) * Fin2.g m a b + mb_Y 0 0
  have c3 := Fin2.hole m hT
  --> c3 : ∑ a ∈ range mb_n, ∑ b ∈ range mb_n, mb_T a b * Fin2.g m a b ≤ 2 * ∑ a ∈ range mb_n, mb_T a a
  have c4 := occ m hZ
  --> c4 : 0 ≤ ∑ a ∈ range mb_n, ∑ b ∈ range mb_n, (mb_T a b - mb_Z a b) * Fin2.g m a b
  simp only [sub_mul, sum_sub_distrib] at c1 c4
  -- the exchange term
  --> c1 : 0 ≤ ∑ x ∈ range (mb_n * mb_n), ∑ x_1 ∈ range (mb_n * mb_n), pw_M x x_1 * Fin2.G m (x / mb_n) (x % mb_n) (x_1 / mb_n) (x_1 % mb_n) - ∑ x ∈ range (mb_n * mb_n), ∑ x_1 ∈ range (mb_n * mb_n), 2 * mb_Y (x / mb_n * mb_n + x_1 / mb_n + 1) (x_1 % mb_n * mb_n + x % mb_n + 1) * Fin2.G m (x / mb_n) (x % mb_n) (x_1 / mb_n) (x_1 % mb_n)
  --> c4 : 0 ≤ ∑ x ∈ range mb_n, ∑ x_1 ∈ range mb_n, mb_T x x_1 * Fin2.g m x x_1 - ∑ x ∈ range mb_n, ∑ x_1 ∈ range mb_n, mb_Z x x_1 * Fin2.g m x x_1
  have x1 : ∑ p ∈ range (mb_n * mb_n), ∑ r ∈ range (mb_n * mb_n),
      2 * mb_Y (p / mb_n * mb_n + r / mb_n + 1) (r % mb_n * mb_n + p % mb_n + 1) *
        Fin2.G m (p / mb_n) (p % mb_n) (r / mb_n) (r % mb_n) =
      2 * ∑ a ∈ range mb_n, ∑ b ∈ range mb_n, ∑ c ∈ range mb_n, ∑ d ∈ range mb_n,
        mb_Y (a * mb_n + b + 1) (c * mb_n + d + 1) * Fin2.G m a d b c := by
    rw [four mb_n fun a b c d => 2 * mb_Y (a * mb_n + c + 1) (d * mb_n + b + 1) * Fin2.G m a b c d, mul_sum]
    --> ⊢ ∑ a ∈ range mb_n, ∑ b ∈ range mb_n, ∑ c ∈ range mb_n, ∑ d ∈ range mb_n, 2 * mb_Y (a * mb_n + c + 1) (d * mb_n + b + 1) * Fin2.G m a b c d = ∑ i ∈ range mb_n, 2 * ∑ b ∈ range mb_n, ∑ c ∈ range mb_n, ∑ d ∈ range mb_n, mb_Y (i * mb_n + b + 1) (c * mb_n + d + 1) * Fin2.G m i d b c
    refine sum_congr rfl fun a _ => ?_
    --> a : ℕ;  x✝ : a ∈ range mb_n
    --> ⊢ … = 2 * ∑ b ∈ range mb_n, ∑ c ∈ range mb_n, ∑ d ∈ range mb_n, mb_Y (a * mb_n + b + 1) (c * mb_n + d + 1) * Fin2.G m a d b c
    rw [sum_comm, mul_sum]
    --> ⊢ ∑ y ∈ range mb_n, ∑ x ∈ range mb_n, ∑ d ∈ range mb_n, 2 * mb_Y (a * mb_n + y + 1) (d * mb_n + x + 1) * Fin2.G m a x y d = ∑ i ∈ range mb_n, 2 * ∑ c ∈ range mb_n, ∑ d ∈ range mb_n, mb_Y (a * mb_n + i + 1) (c * mb_n + d + 1) * Fin2.G m a d i c
    refine sum_congr rfl fun b _ => ?_
    --> b : ℕ;  x✝ : b ∈ range mb_n
    --> ⊢ ∑ x ∈ range mb_n, ∑ d ∈ range mb_n, 2 * mb_Y (a * mb_n + b + 1) (d * mb_n + x + 1) * Fin2.G m a x b d = 2 * ∑ c ∈ range mb_n, ∑ d ∈ range mb_n, mb_Y (a * mb_n + b + 1) (c * mb_n + d + 1) * Fin2.G m a d b c
    rw [sum_comm, mul_sum]
    --> ⊢ ∑ y ∈ range mb_n, ∑ x ∈ range mb_n, 2 * mb_Y (a * mb_n + b + 1) (y * mb_n + x + 1) * Fin2.G m a x b y = ∑ i ∈ range mb_n, 2 * ∑ d ∈ range mb_n, mb_Y (a * mb_n + b + 1) (i * mb_n + d + 1) * Fin2.G m a d b i
    refine sum_congr rfl fun c _ => ?_
    --> c : ℕ;  x✝ : c ∈ range mb_n
    --> ⊢ ∑ x ∈ range mb_n, 2 * mb_Y (a * mb_n + b + 1) (c * mb_n + x + 1) * Fin2.G m a x b c = 2 * ∑ d ∈ range mb_n, mb_Y (a * mb_n + b + 1) (c * mb_n + d + 1) * Fin2.G m a d b c
    rw [mul_sum]
    --> ⊢ … = ∑ i ∈ range mb_n, 2 * (mb_Y (a * mb_n + b + 1) (c * mb_n + i + 1) * Fin2.G m a i b c)
    exact sum_congr rfl fun d _ => by ring
  have x2 : ∑ a ∈ range mb_n, ∑ b ∈ range mb_n, mb_Z a b * Fin2.g m a b =
      ∑ a ∈ range mb_n, ∑ b ∈ range mb_n, mb_M a b * Fin2.g m a b +
      ∑ a ∈ range mb_n, ∑ b ∈ range mb_n, ∑ c ∈ range mb_n, ∑ d ∈ range mb_n,
        mb_Y (a * mb_n + b + 1) (c * mb_n + d + 1) * (if b = d then Fin2.g m a c else 0) +
      ∑ a ∈ range mb_n, ∑ b ∈ range mb_n, (mb_Y 0 (a * mb_n + b + 1) + mb_Y (a * mb_n + b + 1) 0) * Fin2.g m a b := by
    have x3 : ∑ a ∈ range mb_n, ∑ b ∈ range mb_n, ∑ c ∈ range mb_n, ∑ d ∈ range mb_n,
        mb_Y (a * mb_n + b + 1) (c * mb_n + d + 1) * (if b = d then Fin2.g m a c else 0) =
        ∑ a ∈ range mb_n, ∑ c ∈ range mb_n, (∑ b ∈ range mb_n, mb_Y (a * mb_n + b + 1) (c * mb_n + b + 1)) *
          Fin2.g m a c := by
      refine sum_congr rfl fun a _ => ?_
      --> a : ℕ;  x✝ : a ∈ range mb_n  ⊢ (∑ b ∈ range mb_n, …) = …
      rw [sum_comm]
      --> ⊢ (∑ y ∈ range mb_n, ∑ x ∈ range mb_n, ∑ d ∈ range mb_n, mb_Y (a * mb_n + x + 1) (y * mb_n + d + 1) * if x = d then Fin2.g m a y else 0) = …
      refine sum_congr rfl fun c _ => ?_
      --> c : ℕ;  x✝ : c ∈ range mb_n
      --> ⊢ (∑ x ∈ range mb_n, ∑ d ∈ range mb_n, mb_Y (a * mb_n + x + 1) (c * mb_n + d + 1) * if x = d then Fin2.g m a c else 0) = …
      rw [sum_mul]
      --> ⊢ … = ∑ i ∈ range mb_n, mb_Y (a * mb_n + i + 1) (c * mb_n + i + 1) * Fin2.g m a c
      refine sum_congr rfl fun b hb => ?_
      --> b : ℕ;  hb : b ∈ range mb_n
      --> ⊢ (∑ d ∈ range mb_n, mb_Y (a * mb_n + b + 1) (c * mb_n + d + 1) * if b = d then Fin2.g m a c else 0) = mb_Y (a * mb_n + b + 1) (c * mb_n + b + 1) * Fin2.g m a c
      simp only [mul_ite, mul_zero]
      --> ⊢ (∑ x ∈ range mb_n, if b = x then mb_Y (a * mb_n + b + 1) (c * mb_n + x + 1) * Fin2.g m a c else 0) = …
      rw [sum_ite_eq, if_pos hb]
    rw [x3, ← sum_add_distrib, ← sum_add_distrib]
    --> ⊢ … = ∑ x ∈ range mb_n, (∑ b ∈ range mb_n, mb_M x b * Fin2.g m x b + ∑ c ∈ range mb_n, (∑ b ∈ range mb_n, mb_Y (x * mb_n + b + 1) (c * mb_n + b + 1)) * Fin2.g m x c + ∑ b ∈ range mb_n, (mb_Y 0 (x * mb_n + b + 1) + mb_Y (x * mb_n + b + 1) 0) * Fin2.g m x b)
    refine sum_congr rfl fun a _ => ?_
    --> a : ℕ;  x✝ : a ∈ range mb_n
    --> ⊢ … = ∑ b ∈ range mb_n, mb_M a b * Fin2.g m a b + ∑ c ∈ range mb_n, (∑ b ∈ range mb_n, mb_Y (a * mb_n + b + 1) (c * mb_n + b + 1)) * Fin2.g m a c + ∑ b ∈ range mb_n, (mb_Y 0 (a * mb_n + b + 1) + mb_Y (a * mb_n + b + 1) 0) * Fin2.g m a b
    rw [← sum_add_distrib, ← sum_add_distrib]
    --> ⊢ … = ∑ x ∈ range mb_n, (mb_M a x * Fin2.g m a x + (∑ b ∈ range mb_n, mb_Y (a * mb_n + b + 1) (x * mb_n + b + 1)) * Fin2.g m a x + (mb_Y 0 (a * mb_n + x + 1) + mb_Y (a * mb_n + x + 1) 0) * Fin2.g m a x)
    exact sum_congr rfl fun b _ => by rw [mb_Z]; /-> b : ℕ;  x✝ : b ∈ range mb_n  ⊢ (mb_M a b + ∑ b_1 ∈ range mb_n, mb_Y (a * mb_n + b_1 + 1) (b * mb_n + b_1 + 1) + mb_Y 0 (a * mb_n + b + 1) + mb_Y (a * mb_n + b + 1) 0) * Fin2.g m a b = mb_M a b * Fin2.g m a b + (∑ b_1 ∈ range mb_n, mb_Y (a * mb_n + b_1 + 1) (b * mb_n + b_1 + 1)) * Fin2.g m a b + (mb_Y 0 (a * mb_n + b + 1) + mb_Y (a * mb_n + b + 1) 0) * Fin2.g m a b -/ ring
  have x4 : ∑ a ∈ range mb_n, ∑ b ∈ range mb_n, ∑ c ∈ range mb_n, ∑ d ∈ range mb_n,
      mb_Y (a * mb_n + b + 1) (c * mb_n + d + 1) * ((if b = d then Fin2.g m a c else 0) + Fin2.G m a d b c) =
      ∑ a ∈ range mb_n, ∑ b ∈ range mb_n, ∑ c ∈ range mb_n, ∑ d ∈ range mb_n,
        mb_Y (a * mb_n + b + 1) (c * mb_n + d + 1) * (if b = d then Fin2.g m a c else 0) +
      ∑ a ∈ range mb_n, ∑ b ∈ range mb_n, ∑ c ∈ range mb_n, ∑ d ∈ range mb_n,
        mb_Y (a * mb_n + b + 1) (c * mb_n + d + 1) * Fin2.G m a d b c := by
    simp only [← sum_add_distrib, ← mul_add]
  rw [x4] at c2
  --> c2 : 0 ≤ (∑ a ∈ range mb_n, ∑ b ∈ range mb_n, ∑ c ∈ range mb_n, ∑ d ∈ range mb_n, … * if b = d then Fin2.g m a c else 0) + ∑ a ∈ range mb_n, ∑ b ∈ range mb_n, ∑ c ∈ range mb_n, ∑ d ∈ range mb_n, mb_Y (a * mb_n + b + 1) (c * mb_n + d + 1) * Fin2.G m a d b c + … + mb_Y 0 0
  rw [x1] at c1
  --> c1 : 0 ≤ … - 2 * ∑ a ∈ range mb_n, ∑ b ∈ range mb_n, ∑ c ∈ range mb_n, ∑ d ∈ range mb_n, mb_Y (a * mb_n + b + 1) (c * mb_n + d + 1) * Fin2.G m a d b c
  rw [x2] at c4
  --> c4 : 0 ≤ … - ((∑ a ∈ range mb_n, ∑ b ∈ range mb_n, mb_M a b * Fin2.g m a b + ∑ a ∈ range mb_n, ∑ b ∈ range mb_n, ∑ c ∈ range mb_n, ∑ d ∈ range mb_n, mb_Y (a * mb_n + b + 1) (c * mb_n + d + 1) * if b = d then Fin2.g m a c else 0) + ∑ a ∈ range mb_n, ∑ b ∈ range mb_n, (mb_Y 0 (a * mb_n + b + 1) + mb_Y (a * mb_n + b + 1) 0) * Fin2.g m a b)
  linarith

theorem spinCount_eq (s : ℕ) (hs : s ∈ range 2) : (spinCount 12 6 s : ℝ) = 6 := by
  have := mem_range.1 hs
  --> this : s < 2
  interval_cases s <;> norm_num [spinCount]

/-- The lowest energy of 12 electrons with the potentials `U` and `w`. -/
theorem normalised (hO : OneBody.Facts) (hp : PairW.Facts) (h : Facts) {ψ : Config 12 → ℝ} (hψ : Test ψ)
    (hP : Pauli 6 ψ) (hN : ∫ x, ψ x ^ 2 = 1) :
    mb_E ≤ ∑ i, ((∫ x, gradSqOf i ψ x) / 2 + ∫ x, U ‖x i‖ * ψ x ^ 2) +
      ∑ i, ∑ j ∈ Iio i, ∫ x, w ‖x i - x j‖ * ψ x ^ 2 := by
  have ha : 0 < ob_a := hO.1.1
  have n0 : 0 < mb_n := by decide
  obtain ⟨m, hγ, hΓ⟩ := exists_spinOrbitals (n := 2 * mb_n) (f := fun P => χ (P % mb_n)) (· / mb_n)
    (by norm_num : 6 ≤ 12) hP hψ.rapid hN (fun P _ => (trial_χ ha _).rapid) (by
      --> ⊢ psd (2 * mb_n) fun p q => SpinOrbitals.δ p q - SpinOrbitals.δ (p / mb_n) (q / mb_n) * ∫ (y : Space), χ (p % mb_n) y * χ (q % mb_n) y
      intro x
      refine le_of_eq (sum_eq_zero fun P hP => sum_eq_zero fun Q hQ => ?_).symm
      --> P : ℕ;  hP : P ∈ range (2 * mb_n);  Q : ℕ;  hQ : Q ∈ range (2 * mb_n)  ⊢ x P * … P Q * x Q = 0
      beta_reduce
      --> ⊢ x P * (SpinOrbitals.δ P Q - SpinOrbitals.δ (P / mb_n) (Q / mb_n) * ∫ (y : Space), χ (P % mb_n) y * χ (Q % mb_n) y) * x Q = 0
      rw [χ_orth hO (Nat.mod_lt _ n0) (Nat.mod_lt _ n0)]
      --> ⊢ x P * (SpinOrbitals.δ P Q - … * if P % mb_n = Q % mb_n then 1 else 0) * x Q = 0
      have : SpinOrbitals.δ P Q - SpinOrbitals.δ (P / mb_n) (Q / mb_n) * (if P % mb_n = Q % mb_n then 1 else 0) = 0 := by
        simp only [SpinOrbitals.δ]
        --> ⊢ ((if P = Q then 1 else 0) - (if P / mb_n = Q / mb_n then 1 else 0) * if P % mb_n = Q % mb_n then 1 else 0) = 0
        by_cases h1 : P / mb_n = Q / mb_n
        --> h1 : P / mb_n = Q / mb_n
        · by_cases h2 : P % mb_n = Q % mb_n
          --> h2 : P % mb_n = Q % mb_n
          · have : P = Q := by rw [← Nat.div_add_mod P mb_n, ← Nat.div_add_mod Q mb_n, h1, h2]
            simp [this]
          --> h2 : ¬P % mb_n = Q % mb_n
          · have : P ≠ Q := fun e => h2 (by rw [e])
            simp [this, h2]
        --> h1 : ¬P / mb_n = Q / mb_n
        · have : P ≠ Q := fun e => h1 (by rw [e])
          simp [this, h1]
      simp only [this]; /-> ⊢ x P * 0 * x Q = 0 -/ ring)
  --> m : SpinOrbitals (fun x => x / mb_n) (spinCount 12 6)
  --> hγ : ∀ p < 2 * mb_n, ∀ q < 2 * mb_n, p / mb_n = q / mb_n → m.γ p q = spinRdm₁ 6 ψ (p / mb_n) (χ (p % mb_n)) (χ (q % mb_n))
  --> hΓ : ∀ p < 2 * mb_n, ∀ q < 2 * mb_n, ∀ r < 2 * mb_n, ∀ s < 2 * mb_n, p / mb_n = r / mb_n → q / mb_n = s / mb_n → m.Γ p q r s = spinRdm₂ 6 ψ (p / mb_n) (q / mb_n) (χ (p % mb_n)) (χ (q % mb_n)) (χ (r % mb_n)) (χ (s % mb_n))
  have lt (s a : ℕ) (hs : s ∈ range 2) (ha : a ∈ range mb_n) : s * mb_n + a < 2 * mb_n := by
    have := mem_range.1 hs; have := mem_range.1 ha
    --> this✝ : s < 2;  this : a < mb_n
    nlinarith
  have dv (s a : ℕ) (ha : a ∈ range mb_n) : (s * mb_n + a) / mb_n = s := by
    rw [mul_comm, Nat.mul_add_div n0, Nat.div_eq_of_lt (mem_range.1 ha), add_zero]
  have md (s a : ℕ) (ha : a ∈ range mb_n) : (s * mb_n + a) % mb_n = a := by
    rw [mul_comm, Nat.mul_add_mod, Nat.mod_eq_of_lt (mem_range.1 ha)]
  have eg (a b) (ha : a ∈ range mb_n) (hb : b ∈ range mb_n) :
      Fin2.g m a b = ∑ s ∈ range 2, spinRdm₁ 6 ψ s (χ a) (χ b) :=
    sum_congr rfl fun s hs => by
      --> a b : ℕ;  ha : a ∈ range mb_n;  hb : b ∈ range mb_n;  s : ℕ;  hs : s ∈ range 2
      --> ⊢ m.γ (s * mb_n + a) (s * mb_n + b) = spinRdm₁ 6 ψ s (χ a) (χ b)
      rw [hγ _ (lt s a hs ha) _ (lt s b hs hb) (by simp only [dv _ _ ha, dv _ _ hb])]
      --> ⊢ spinRdm₁ 6 ψ ((s * mb_n + a) / mb_n) (χ ((s * mb_n + a) % mb_n)) (χ ((s * mb_n + b) % mb_n)) = spinRdm₁ 6 ψ s (χ a) (χ b)
      simp only [dv _ _ ha, md _ _ ha, md _ _ hb]
  have eG (a b c d) (ha : a ∈ range mb_n) (hb : b ∈ range mb_n) (hc : c ∈ range mb_n) (hd : d ∈ range mb_n) :
      Fin2.G m a b c d = ∑ s ∈ range 2, ∑ t ∈ range 2, spinRdm₂ 6 ψ s t (χ a) (χ b) (χ c) (χ d) :=
    sum_congr rfl fun s hs => sum_congr rfl fun t ht => by
      --> a b c d : ℕ;  ha : a ∈ range mb_n;  hb : b ∈ range mb_n;  hc : c ∈ range mb_n;  hd : d ∈ range mb_n
      --> s : ℕ;  hs : s ∈ range 2;  t : ℕ;  ht : t ∈ range 2
      --> ⊢ m.Γ (s * mb_n + a) (t * mb_n + b) (s * mb_n + c) (t * mb_n + d) = spinRdm₂ 6 ψ s t (χ a) (χ b) (χ c) (χ d)
      rw [hΓ _ (lt s a hs ha) _ (lt t b ht hb) _ (lt s c hs hc) _ (lt t d ht hd) (by simp only [dv _ _ ha, dv _ _ hc])
        (by simp only [dv _ _ hb, dv _ _ hd])]
      --> ⊢ spinRdm₂ 6 ψ ((s * mb_n + a) / mb_n) ((t * mb_n + b) / mb_n) (χ ((s * mb_n + a) % mb_n)) (χ ((t * mb_n + b) % mb_n)) (χ ((s * mb_n + c) % mb_n)) (χ ((t * mb_n + d) % mb_n)) = …
      simp only [dv _ _ ha, dv _ _ hb, md _ _ ha, md _ _ hb, md _ _ hc, md _ _ hd]
  have fin := finite h m
  -- one body
  --> fin : -mb_Y 0 0 - 2 * ∑ a ∈ range mb_n, mb_T a a ≤ -∑ a ∈ range mb_n, ∑ b ∈ range mb_n, mb_M a b * Fin2.g m a b + (∑ p ∈ range mb_nn, ∑ r ∈ range mb_nn, pw_M p r * Fin2.G m (p / mb_n) (p % mb_n) (r / mb_n) (r % mb_n)) / 2
  have one (s : ℕ) := lift_spin (N := 12) (up := 6) (ψ := ψ) (t := range mb_n) (M := mb_M) (f := χ) (e := ob_e) s
    (by norm_num) hψ (weight_U hO.2.1) (fun a _ => (trial_χ ha a).rapid) (one_body' hO)
  --> one : ∀ (s : ℕ), (↑(spinCount 12 6 s) * ob_e * ∫ (x : Config 12), ψ x ^ 2) - ∑ a ∈ range mb_n, ∑ b ∈ range mb_n, mb_M a b * spinRdm₁ 6 ψ s (χ a) (χ b) ≤ ∑ i with spin 6 i = s, ((∫ (x : Config 12), gradSqOf i ψ x) / 2 + ∫ (x : Config 12), U ‖x i‖ * ψ x ^ 2)
  have o := add_spins (one 0) (one 1)
  --> o : (↑(spinCount 12 6 0) * ob_e * ∫ (x : Config 12), ψ x ^ 2) - ∑ a ∈ range mb_n, ∑ b ∈ range mb_n, mb_M a b * spinRdm₁ 6 ψ 0 (χ a) (χ b) + ((↑(spinCount 12 6 1) * ob_e * ∫ (x : Config 12), ψ x ^ 2) - ∑ a ∈ range mb_n, ∑ b ∈ range mb_n, mb_M a b * spinRdm₁ 6 ψ 1 (χ a) (χ b)) ≤ ∑ i, ((∫ (x : Config 12), gradSqOf i ψ x) / 2 + ∫ (x : Config 12), U ‖x i‖ * ψ x ^ 2)
  have e1 : ∑ a ∈ range mb_n, ∑ b ∈ range mb_n, mb_M a b * Fin2.g m a b =
      ∑ a ∈ range mb_n, ∑ b ∈ range mb_n, mb_M a b * spinRdm₁ 6 ψ 0 (χ a) (χ b) +
      ∑ a ∈ range mb_n, ∑ b ∈ range mb_n, mb_M a b * spinRdm₁ 6 ψ 1 (χ a) (χ b) := by
    simp only [← sum_add_distrib]
    --> ⊢ … = ∑ x ∈ range mb_n, ∑ x_1 ∈ range mb_n, (mb_M x x_1 * spinRdm₁ 6 ψ 0 (χ x) (χ x_1) + mb_M x x_1 * spinRdm₁ 6 ψ 1 (χ x) (χ x_1))
    exact sum_congr rfl fun a ha => sum_congr rfl fun b hb => by
      --> a : ℕ;  ha : a ∈ range mb_n;  b : ℕ;  hb : b ∈ range mb_n
      --> ⊢ mb_M a b * Fin2.g m a b = mb_M a b * spinRdm₁ 6 ψ 0 (χ a) (χ b) + mb_M a b * spinRdm₁ 6 ψ 1 (χ a) (χ b)
      rw [eg a b ha hb, sum_range_succ, sum_range_one]; /-> ⊢ mb_M a b * (spinRdm₁ 6 ψ 0 (χ a) (χ b) + spinRdm₁ 6 ψ 1 (χ a) (χ b)) = … -/ ring
  -- pairs
  have two (i j : Fin 12) (hij : i ≠ j) : ∑ p ∈ range mb_nn, ∑ r ∈ range mb_nn, pw_M p r * rdm₂ ψ i j (B p) (B r) -
      pw_lam ≤ ∫ x, w ‖x i - x j‖ * ψ x ^ 2 := by
    have := lift₂ (c := 0) (e := -pw_lam) (t := range mb_nn) (M := fun p r => -pw_M p r) (f := B)
      (v := fun y => w ‖y 0 - y 1‖) hψ hij
      (tempered_w hp (A := fun y : Config 2 => y 0 - y 1) (by fun_prop)).weight (fun p _ => (rapid_B ha p).weight)
      fun u hu _ => by
        --> u : (Fin 2 → Space) → ℝ;  hu : Test u
        --> x✝ : (∀ (x : Fin 12 → Space), ψ (x ∘ ⇑(Equiv.swap i j)) = -ψ x) → Pauli 2 u
        --> ⊢ -pw_lam * ∫ (y : Fin 2 → Space), u y ^ 2 ≤ (0 * ((∫ (y : Config 2), gradSqOf 0 u y) + ∫ (y : Config 2), gradSqOf 1 u y) + ∫ (y : Config 2), w ‖y 0 - y 1‖ * u y ^ 2) + ∑ a ∈ range mb_nn, ∑ b ∈ range mb_nn, -pw_M a b * ((∫ (y : Config 2), B a y * u y) * ∫ (y : Config 2), B b y * u y)
        have := PairW.pair ha hp u hu
        --> this : ∑ p ∈ range mb_nn, ∑ r ∈ range mb_nn, pw_M p r * ((∫ (y : Config 2), B p y * u y) * ∫ (y : Config 2), B r y * u y) ≤ (∫ (y : Config 2), w ‖y 0 - y 1‖ * u y ^ 2) + pw_lam * ∫ (y : Config 2), u y ^ 2
        simp only [neg_mul, sum_neg_distrib]
        --> ⊢ -(pw_lam * ∫ (y : Fin 2 → Space), u y ^ 2) ≤ … + -∑ x ∈ range mb_nn, ∑ x_1 ∈ range mb_nn, pw_M x x_1 * ((∫ (y : Config 2), B x y * u y) * ∫ (y : Config 2), B x_1 y * u y)
        linarith
    --> this : -pw_lam * ∫ (x : Config 12), ψ x ^ 2 ≤ (0 * ((∫ (x : Config 12), gradSqOf i ψ x) + ∫ (x : Config 12), gradSqOf j ψ x) + ∫ (x : Config 12), w ‖![x i, x j] 0 - ![x i, x j] 1‖ * ψ x ^ 2) + ∑ a ∈ range mb_nn, ∑ b ∈ range mb_nn, -pw_M a b * rdm₂ ψ i j (B a) (B b)
    simp only [neg_mul, sum_neg_distrib, hN, zero_mul, zero_add, Matrix.cons_val_zero, Matrix.cons_val_one] at this
    --> this : -(pw_lam * 1) ≤ (∫ (x : Config 12), w ‖x i - x j‖ * ψ x ^ 2) + -∑ x ∈ range mb_nn, ∑ x_1 ∈ range mb_nn, pw_M x x_1 * rdm₂ ψ i j (B x) (B x_1)
    linarith
  have sp := sum_pairs_by_spin 6 fun i j : Fin 12 => ∑ p ∈ range mb_nn, ∑ r ∈ range mb_nn, pw_M p r * rdm₂ ψ i j (B p) (B r)
  --> sp : ∑ i, ∑ j < i, (∑ p ∈ range mb_nn, ∑ r ∈ range mb_nn, pw_M p r * rdm₂ ψ i j (B p) (B r) + ∑ p ∈ range mb_nn, ∑ r ∈ range mb_nn, pw_M p r * rdm₂ ψ j i (B p) (B r)) = ∑ s ∈ range 2, ∑ t ∈ range 2, ∑ i with spin 6 i = s, ∑ j with spin 6 j = t ∧ j ≠ i, ∑ p ∈ range mb_nn, ∑ r ∈ range mb_nn, pw_M p r * rdm₂ ψ i j (B p) (B r)
  have e2 : ∑ p ∈ range mb_nn, ∑ r ∈ range mb_nn, pw_M p r * Fin2.G m (p / mb_n) (p % mb_n) (r / mb_n) (r % mb_n) =
      ∑ s ∈ range 2, ∑ t ∈ range 2, ∑ i with spin 6 i = s, ∑ j : Fin 12 with spin 6 j = t ∧ j ≠ i,
        ∑ p ∈ range mb_nn, ∑ r ∈ range mb_nn, pw_M p r * rdm₂ ψ i j (B p) (B r) := by
    have dm (p) (hp : p ∈ range mb_nn) : p / mb_n ∈ range mb_n ∧ p % mb_n ∈ range mb_n :=
      ⟨mem_range.2 (Nat.div_lt_of_lt_mul (mem_range.1 hp)), mem_range.2 (Nat.mod_lt _ n0)⟩
    rw [sum_congr rfl fun p hp => sum_congr rfl fun r hr => by
      --> p : ℕ;  hp : p ∈ range mb_nn;  r : ℕ;  hr : r ∈ range mb_nn
      --> ⊢ pw_M p r * Fin2.G m (p / mb_n) (p % mb_n) (r / mb_n) (r % mb_n) = ?m.1187 p r
      rw [eG _ _ _ _ (dm p hp).1 (dm p hp).2 (dm r hr).1 (dm r hr).2]]
    --> ⊢ ∑ p ∈ range mb_nn, ∑ r ∈ range mb_nn, pw_M p r * ∑ s ∈ range 2, ∑ t ∈ range 2, spinRdm₂ 6 ψ s t (χ (p / mb_n)) (χ (p % mb_n)) (χ (r / mb_n)) (χ (r % mb_n)) = …
    exact reorder _ _ _ (fun s i => spin 6 i = s) (fun t i j => spin 6 j = t ∧ j ≠ i)
      fun i j p r => rdm₂ ψ i j (B p) (B r)
  have w_symm (i j : Fin 12) : ∫ x, w ‖x j - x i‖ * ψ x ^ 2 = ∫ x, w ‖x i - x j‖ * ψ x ^ 2 := by
    simp only [norm_sub_rev]
  have e3 : ∑ i : Fin 12, ∑ j ∈ Iio i, (∑ p ∈ range mb_nn, ∑ r ∈ range mb_nn, pw_M p r * rdm₂ ψ i j (B p) (B r) +
      ∑ p ∈ range mb_nn, ∑ r ∈ range mb_nn, pw_M p r * rdm₂ ψ j i (B p) (B r)) ≤
      ∑ i : Fin 12, ∑ j ∈ Iio i, (2 * (∫ x, w ‖x i - x j‖ * ψ x ^ 2) + 2 * pw_lam) :=
    sum_le_sum fun i _ => sum_le_sum fun j hj => by
      --> i : Fin 12;  x✝ : i ∈ univ;  j : Fin 12;  hj : j ∈ Iio i
      --> ⊢ ∑ p ∈ range mb_nn, ∑ r ∈ range mb_nn, pw_M p r * rdm₂ ψ i j (B p) (B r) + ∑ p ∈ range mb_nn, ∑ r ∈ range mb_nn, pw_M p r * rdm₂ ψ j i (B p) (B r) ≤ (2 * …) + 2 * pw_lam
      have h1 := two i j (mem_Iio.1 hj).ne'
      --> h1 : ∑ p ∈ range mb_nn, ∑ r ∈ range mb_nn, pw_M p r * rdm₂ ψ i j (B p) (B r) - pw_lam ≤ ∫ (x : Config 12), w ‖x i - x j‖ * ψ x ^ 2
      have h2 := two j i (mem_Iio.1 hj).ne
      --> h2 : ∑ p ∈ range mb_nn, ∑ r ∈ range mb_nn, pw_M p r * rdm₂ ψ j i (B p) (B r) - pw_lam ≤ ∫ (x : Config 12), w ‖x j - x i‖ * ψ x ^ 2
      rw [w_symm] at h2
      --> h2 : … ≤ ∫ (x : Config 12), w ‖x i - x j‖ * ψ x ^ 2
      linarith
  have e4 : ∑ i : Fin 12, ∑ j ∈ Iio i, (2 * (∫ x, w ‖x i - x j‖ * ψ x ^ 2) + 2 * pw_lam) =
      2 * (∑ i : Fin 12, ∑ j ∈ Iio i, ∫ x, w ‖x i - x j‖ * ψ x ^ 2) + 132 * pw_lam := by
    simp only [sum_add_distrib, ← mul_sum, sum_const]
    --> ⊢ (2 * ∑ i, ∑ i_1 < i, ∫ (x : Config 12), w ‖x i - x i_1‖ * ψ x ^ 2) + 2 * ∑ i, #(Iio i) • pw_lam = …
    simp [Fin.sum_univ_succ]
    --> ⊢ 2 * (pw_lam + ((1 + 1) * pw_lam + ((1 + 1 + 1) * pw_lam + ((1 + 1 + 1 + 1) * pw_lam + ((1 + 1 + 1 + 1 + 1) * pw_lam + ((1 + 1 + 1 + 1 + 1 + 1) * pw_lam + ((1 + 1 + 1 + 1 + 1 + 1 + 1) * pw_lam + ((1 + 1 + 1 + 1 + 1 + 1 + 1 + 1) * pw_lam + ((1 + 1 + 1 + 1 + 1 + 1 + 1 + 1 + 1) * pw_lam + ((1 + 1 + 1 + 1 + 1 + 1 + 1 + 1 + 1 + 1) * pw_lam + (1 + 1 + 1 + 1 + 1 + 1 + 1 + 1 + 1 + 1 + 1) * pw_lam)))))))))) = 132 * pw_lam
    ring
  rw [sp, ← e2, e4] at e3
  --> e3 : ∑ p ∈ range mb_nn, ∑ r ∈ range mb_nn, pw_M p r * Fin2.G m (p / mb_n) (p % mb_n) (r / mb_n) (r % mb_n) ≤ (2 * ∑ i, ∑ j < i, …) + 132 * pw_lam
  have s0 := spinCount_eq 0 (by simp)
  --> s0 : ↑(spinCount 12 6 0) = 6
  have s1 := spinCount_eq 1 (by simp)
  --> s1 : ↑(spinCount 12 6 1) = 6
  rw [hN, s0, s1] at o
  --> o : 6 * ob_e * 1 - … + (6 * ob_e * 1 - …) ≤ …
  rw [e1] at fin
  --> fin : … ≤ -(∑ a ∈ range mb_n, ∑ b ∈ range mb_n, mb_M a b * spinRdm₁ 6 ψ 0 (χ a) (χ b) + ∑ a ∈ range mb_n, ∑ b ∈ range mb_n, mb_M a b * spinRdm₁ 6 ψ 1 (χ a) (χ b)) + …
  rw [mb_E]
  --> ⊢ 12 * ob_e - 66 * pw_lam - mb_Y 0 0 - 2 * ∑ a ∈ range mb_n, mb_T a a ≤ …
  linarith
end Many
end
end

-- Module Com
section
/-! The centre of mass moves freely. -/
noncomputable section
namespace Com
open QM Finset Numerics MeasureTheory OneBody PairW

/-- The potential `U`, averaged over a Gaussian. -/
def V (r : ℝ) : ℝ := ob_A * (r ^ 2 + 3 / (4 * cm_kappa)) + ∑ j ∈ range ob_J, cm_c j * Real.exp (-cm_s j * r ^ 2)

abbrev m : Fin 12 → ℝ := fun _ => 1
/-- The centre of mass. -/
def R (x : Config 12) : Space := massCentre m x
/-- Its kinetic energy. -/
def com (ψ : Config 12 → ℝ) (x : Config 12) : ℝ := ∑ k, pd (∑ i, unitOf i k) ψ x ^ 2 / 24

theorem R_eq (x : Config 12) : R x = (1 / 12 : ℝ) • ∑ i, x i := by
  simp [R, massCentre, smul_sum]

def rel (y : Config 11) (i : Fin 12) : Space := (Fin.cons 0 y : Config 12) i - (1 / 12 : ℝ) • ∑ a, y a

theorem rel_internal (x : Config 12) (i : Fin 12) : rel (internal x) i = x i - R x := by
  have h := Motion.centre_eq (m := m) (fun _ => one_pos) x
  --> h : massCentre m x = x 0 + ∑ a, (m a.succ / ∑ j, m j) • internal x a
  have e : (Fin.cons 0 (internal x) : Config 12) i = x i - x 0 := by
    refine Fin.cases ?_ (fun a => ?_) i <;> simp [internal]
  rw [rel, e, R, h]
  --> ⊢ x i - x 0 - (1 / 12) • ∑ a, internal x a = x i - (x 0 + ∑ a, (m a.succ / ∑ j, m j) • internal x a)
  simp [smul_sum]
  --> ⊢ x i - x 0 - ∑ x_1, 12⁻¹ • internal x x_1 = x i - (x 0 + ∑ x_1, 12⁻¹ • internal x x_1)
  abel

theorem le_internal {W : Config 11 → ℝ} (hW : Weight W) {ψ : Config 12 → ℝ} (hψ : Test ψ) {e : ℝ}
    (h : ∀ u X, Test u → (∀ x : Config 12, u (internal x) = ψ fun i => x i + (X - massCentre m x)) →
      e * ∫ y, u y ^ 2 ≤ ∫ y, (internalKinetic m u y + W y * u y ^ 2)) :
    e * ∫ x, ψ x ^ 2 ≤ ∫ x, (kinetic m ψ x - com ψ x + W (internal x) * ψ x ^ 2) := by
  have hm : ∀ i, 0 < m i := fun _ => one_pos
  let L := Motion.split hm
  let s : Slice (Config 11) (Config 12) :=
    ⟨L.symm.toContinuousLinearMap ∘L .inr ℝ _ _, .snd ℝ _ _ ∘L L.toContinuousLinearMap, by simp⟩
  have hp (x y) : s.put x y = L.symm ((L x).1, y) := L.injective (by simp [Slice.put, s, Prod.ext_iff])
  have hT : Test fun x => kinetic m ψ x - com ψ x :=
    Test.sub (.sum _ fun _ _ => .sum _ fun _ _ => ((hψ.pd _).pow 2).div_const _)
      (.sum _ fun _ _ => ((hψ.pd _).pow 2).div_const _)
  simp only [← integral_const_mul]
  --> ⊢ ∫ (a : Config 12), e * ψ a ^ 2 ≤ ∫ (x : Fin 12 → Space), kinetic m ψ x - com ψ x + W (internal x) * ψ x ^ 2
  refine s.integral_le ((hψ.pow 2).integrable.const_mul e)
    (hT.integrable.add ((hW.comp s.onto).mul_rapid (hψ.pow 2).rapid).integrable) fun x => ?_
  --> x : Config 12
  --> ⊢ ∫ (y : Config 11), e * ψ (s.put x y) ^ 2 ≤ ∫ (y : Config 11), kinetic m ψ (s.put x y) - com ψ (s.put x y) + W (internal (s.put x y)) * ψ (s.put x y) ^ 2
  have hu := s.test hψ x
  --> hu : Test fun y => ψ (s.put x y)
  have hi := (hW.mul_rapid (hu.pow 2).rapid).integrable
  --> hi : Integrable (fun x_1 => W x_1 * ψ (s.put x x_1) ^ 2) volume
  have hint (y) : internal (s.put x y) = y := s.get_put x y
  have hcen (y) : massCentre m (s.put x y) = (L x).1 := show (L _).1 = _ by simp [hp]
  simp only [integral_const_mul, hint]
  --> ⊢ e * ∫ (a : Config 11), ψ (s.put x a) ^ 2 ≤ ∫ (y : Config 11), … + W y * ψ (s.put x y) ^ 2
  refine (h _ (L x).1 hu fun z => congrArg ψ ?_).trans (integral_mono
    ((Motion.rapid hu.trial).integrable.add hi) (Integrable.add (s.test hT x).integrable hi) fun y => add_le_add ?_ le_rfl)
  --> z : Config 12  ⊢ s.put x (internal z) = fun i => z i + ((L x).1 - massCentre m z)
  · rw [hp, L.symm_apply_eq]
    --> ⊢ ((L x).1, internal z) = L fun i => z i + ((L x).1 - massCentre m z)
    generalize (L x).1 = X
    --> X : Space  ⊢ (X, internal z) = L fun i => z i + (X - massCentre m z)
    simp [L, Motion.split_apply, Motion.centre_eq hm, internal, funext_iff]
    --> ⊢ X = z 0 + (X - (z 0 + ∑ a, 12⁻¹ • (z a.succ - z 0))) + ∑ a, 12⁻¹ • (z a.succ - z 0)
    abel
  --> y : Config 11
  --> ⊢ internalKinetic m (fun y => ψ (s.put x y)) y ≤ kinetic m ψ (s.put x y) - com ψ (s.put x y)
  · have hk := kinetic_internal hm (Ψ := fun p => ψ (L.symm p)) (x := s.put x y)
      (hψ.differentiable.comp L.symm.differentiable _)
    --> hk : kinetic m (fun x => ψ (L.symm (massCentre m x, internal x))) (s.put x y) = gradSq (fun X => ψ (L.symm (X, internal (s.put x y)))) (massCentre m (s.put x y)) / (2 * ∑ i, m i) + internalKinetic m (fun y_1 => ψ (L.symm (massCentre m (s.put x y), y_1))) (internal (s.put x y))
    simp only [hint, hcen, ← hp, show ∀ x, L.symm (massCentre m x, internal x) = x from
      L.symm_apply_apply] at hk
    --> hk : kinetic m (fun x => ψ x) (s.put x y) = gradSq (fun X => ψ (L.symm (X, y))) (L x).1 / (2 * ∑ i, m i) + internalKinetic m (fun y => ψ (s.put x y)) y
    have hc : gradSq (fun X => ψ (L.symm (X, y))) (L x).1 / (2 * ∑ i, m i) = com ψ (s.put x y) := by
      have hL (k : Fin 3) : L.symm (unit k, 0) = ∑ i, unitOf i k := by
        rw [L.symm_apply_eq]
        --> ⊢ (unit k, 0) = L (∑ i, unitOf i k)
        have e (j : Fin 12) : (∑ i, unitOf (N := 12) i k) j = unit k := by
          rw [Finset.sum_apply]; /-> ⊢ ∑ c, unitOf c k j = unit k -/ simp [unitOf, Pi.single_apply]
        refine Prod.ext ?_ ?_
        --> ⊢ (unit k, 0).1 = (L (∑ i, unitOf i k)).1
        · change unit k = massCentre m _
          --> ⊢ unit k = massCentre m (∑ i, unitOf i k)
          simp only [massCentre, e, ← sum_smul]
          --> ⊢ unit k = (∑ i, m i / ∑ j, m j) • unit k
          norm_num
        --> ⊢ (unit k, 0).2 = (L (∑ i, unitOf i k)).2
        · funext a
          --> a : Fin 11  ⊢ (unit k, 0).2 a = (L (∑ i, unitOf i k)).2 a
          change 0 = internal _ a
          --> ⊢ 0 = internal (∑ i, unitOf i k) a
          simp only [internal, e, sub_self]
      have hd (k : Fin 3) : pd (unit k) (fun X => ψ (L.symm (X, y))) (L x).1 = pd (∑ i, unitOf i k) ψ (s.put x y) := by
        have hD := (hψ.differentiable (L.symm ((L x).1, y))).hasFDerivAt
        --> hD : HasFDerivAt ψ (fderiv ℝ ψ (L.symm ((L x).1, y))) (L.symm ((L x).1, y))
        have h1 := L.symm.hasFDerivAt.comp (L x).1 (hasFDerivAt_prodMk_left (𝕜 := ℝ) (L x).1 y)
        --> h1 : HasFDerivAt (⇑L.symm ∘ fun e => (e, y)) (↑L.symm ∘SL ContinuousLinearMap.inl ℝ Space (Config 11)) (L x).1
        have h2 := (hD.comp (L x).1 h1).fderiv
        --> h2 : fderiv ℝ (ψ ∘ ⇑L.symm ∘ fun e => (e, y)) (L x).1 = fderiv ℝ ψ (L.symm ((L x).1, y)) ∘SL ↑L.symm ∘SL ContinuousLinearMap.inl ℝ Space (Config 11)
        rw [pd, pd, hp, ← hL]
        --> ⊢ (fderiv ℝ (fun X => ψ (L.symm (X, y))) (L x).1) (unit k) = (fderiv ℝ ψ (L.symm ((L x).1, y))) (L.symm (unit k, 0))
        exact congrArg (· (unit k)) h2
      simp only [gradSq, hd, com, sum_div]
      --> ⊢ ∑ i, pd (∑ i_1, unitOf i_1 i) ψ (s.put x y) ^ 2 / (2 * ∑ i, m i) = ∑ k, pd (∑ i, unitOf i k) ψ (s.put x y) ^ 2 / 24
      norm_num
    rw [hc] at hk
    --> hk : kinetic m (fun x => ψ x) (s.put x y) = com ψ (s.put x y) + internalKinetic m (fun y => ψ (s.put x y)) y
    exact (sub_eq_of_eq_add' hk).ge

theorem continuous_R : Continuous R := by
  rw [show R = _ from funext R_eq]; /-> ⊢ Continuous fun x => (1 / 12) • ∑ i, x i -/ fun_prop

theorem pd_R (k : Fin 3) (x : Config 12) : pd (∑ i, unitOf i k) (fun x => R x k) x = 1 := by
  have e : (fun x : Config 12 => R x k) = fun x => (1 / 12 : ℝ) * ∑ i, x i k := by
    funext x; rw [R_eq]; /-> ⊢ ((1 / 12) • ∑ i, x i).ofLp k = 1 / 12 * ∑ i, (x i).ofLp k -/ simp
  refine pd_of_line (by rw [e]; fun_prop) ?_
  --> ⊢ HasDerivAt (fun t => (R (x + t • ∑ i, unitOf i k)).ofLp k) 1 0
  have l (t : ℝ) : R (x + t • ∑ i, unitOf i k) k = R x k + t := by
    have h (j : Fin 12) : (∑ i, unitOf (N := 12) i k) j = unit k := by
      rw [Finset.sum_apply]; simp [unitOf, Pi.single_apply]
    simp only [R_eq, Pi.add_apply, Pi.smul_apply, h]
    --> ⊢ ((1 / 12) • ∑ x_1, (x x_1 + t • unit k)).ofLp k = ((1 / 12) • ∑ i, x i).ofLp k + t
    simp [unit, sum_add_distrib]
  simp only [l]
  --> ⊢ HasDerivAt (fun t => (R x).ofLp k + t) 1 0
  simpa using (hasDerivAt_id (0 : ℝ)).const_add (R x k)

theorem tempered_R (k : Fin 3) : Tempered fun x : Config 12 => R x k := by
  have e : (fun x : Config 12 => R x k) = fun x => (1 / 12 : ℝ) * ∑ i, x i k := by
    funext x; rw [R_eq]; /-> x : Config 12  ⊢ ((1 / 12) • ∑ i, x i).ofLp k = 1 / 12 * ∑ i, (x i).ofLp k -/ simp
  rw [e]; /-> ⊢ Tempered fun x => 1 / 12 * ∑ i, (x i).ofLp k -/ fun_prop

theorem zero_point (ω : ℝ) {ψ : Config 12 → ℝ} (hψ : Test ψ) :
    3 / 2 * ω * ∫ x, ψ x ^ 2 ≤ ∫ x, (com ψ x + 6 * ω ^ 2 * ‖R x‖ ^ 2 * ψ x ^ 2) := by
  have hR := tempered_R
  --> hR : ∀ (k : Fin 3), Tempered fun x => (R x).ofLp k
  have hn : Tempered fun x : Config 12 => ‖R x‖ ^ 2 := by
    simp only [EuclideanSpace.real_norm_sq_eq]; /-> ⊢ Tempered fun x => ∑ x_1, (R x).ofLp x_1 ^ 2 -/ fun_prop
  have hV : Weight fun x : Config 12 => 3 / 2 * ω - 6 * ω ^ 2 * ‖R x‖ ^ 2 := Tempered.weight (by fun_prop)
  have b := barta (u := ψ) (e := fun k : Fin 3 => ∑ i, unitOf (N := 12) i k) (F := fun k x => ω / 2 * R x k)
    (F' := fun k x => ω / 2 * pd (∑ i, unitOf i k) (fun x => R x k) x) (w := fun _ _ => 1 / 24)
    (V := fun x => 3 / 2 * ω - 6 * ω ^ 2 * ‖R x‖ ^ 2) hψ (fun k => ((hR k).weakDeriv _).const_mul _)
    (fun k => .const _) hV (.of_forall fun x => ⟨fun k => by norm_num, by
      --> x : Config 12
      --> ⊢ 3 / 2 * ω - 6 * ω ^ 2 * ‖R x‖ ^ 2 ≤ ∑ k, (ω / 2 * pd (∑ i, unitOf i k) (fun x => (R x).ofLp k) x - (ω / 2 * (R x).ofLp k) ^ 2 / (1 / 24))
      simp only [pd_R, EuclideanSpace.real_norm_sq_eq, Fin.sum_univ_three]
      --> ⊢ 3 / 2 * ω - 6 * ω ^ 2 * ((R x).ofLp 0 ^ 2 + (R x).ofLp 1 ^ 2 + (R x).ofLp 2 ^ 2) ≤ ω / 2 * 1 - (ω / 2 * (R x).ofLp 0) ^ 2 / (1 / 24) + (ω / 2 * 1 - (ω / 2 * (R x).ofLp 1) ^ 2 / (1 / 24)) + (ω / 2 * 1 - (ω / 2 * (R x).ofLp 2) ^ 2 / (1 / 24))
      apply le_of_eq; /-> ⊢ 3 / 2 * ω - 6 * ω ^ 2 * ((R x).ofLp 0 ^ 2 + (R x).ofLp 1 ^ 2 + (R x).ofLp 2 ^ 2) = ω / 2 * 1 - (ω / 2 * (R x).ofLp 0) ^ 2 / (1 / 24) + (ω / 2 * 1 - (ω / 2 * (R x).ofLp 1) ^ 2 / (1 / 24)) + (ω / 2 * 1 - (ω / 2 * (R x).ofLp 2) ^ 2 / (1 / 24)) -/ ring⟩)
  --> b : ∫ (x : Config 12), (3 / 2 * ω - 6 * ω ^ 2 * ‖R x‖ ^ 2) * ψ x ^ 2 ≤ ∫ (x : Config 12), ∑ k, 1 / 24 * pd (∑ i, unitOf i k) ψ x ^ 2
  have i1 : Integrable fun x => ψ x ^ 2 := by fun_prop
  have i2 : Integrable fun x => 6 * ω ^ 2 * ‖R x‖ ^ 2 * ψ x ^ 2 := by fun_prop
  have i3 : Integrable fun x => com ψ x := by unfold com; /-> ⊢ Integrable (fun x => ∑ k, pd (∑ i, unitOf i k) ψ x ^ 2 / 24) volume -/ fun_prop
  have e1 : ∫ x, (3 / 2 * ω - 6 * ω ^ 2 * ‖R x‖ ^ 2) * ψ x ^ 2 =
      3 / 2 * ω * (∫ x, ψ x ^ 2) - ∫ x, 6 * ω ^ 2 * ‖R x‖ ^ 2 * ψ x ^ 2 := by
    rw [← integral_const_mul, ← integral_sub (i1.const_mul _) i2]
    --> ⊢ … = ∫ (a : Config 12), 3 / 2 * ω * ψ a ^ 2 - 6 * ω ^ 2 * ‖R a‖ ^ 2 * ψ a ^ 2
    exact integral_congr_ae (.of_forall fun x => by ring)
  have e2 : ∫ x, ∑ k : Fin 3, 1 / 24 * pd (∑ i, unitOf i k) ψ x ^ 2 = ∫ x, com ψ x :=
    integral_congr_ae (.of_forall fun x => sum_congr rfl fun k _ => by ring)
  rw [integral_add i3 i2]
  --> ⊢ … ≤ (∫ (a : Config 12), com ψ a) + ∫ (a : Config 12), 6 * ω ^ 2 * ‖R a‖ ^ 2 * ψ a ^ 2
  rw [e1, e2] at b
  --> b : (3 / 2 * ω * ∫ (x : Config 12), ψ x ^ 2) - ∫ (x : Config 12), 6 * ω ^ 2 * ‖R x‖ ^ 2 * ψ x ^ 2 ≤ ∫ (x : Config 12), com ψ x
  linarith

/-! ## The average of the potential -/
def g (X : Space) : ℝ := Real.exp (-cm_kappa * ‖X‖ ^ 2)

@[fun_prop] theorem trial_g : Trial g := by
  have : 0 < cm_kappa := by norm_num [cm_kappa]
  exact Trial.gaussian (A := fun x : Space => x) (by fun_prop) this

theorem g_sq (X : Space) : g X ^ 2 = Real.exp (-(2 * cm_kappa) * ‖X‖ ^ 2) := by
  rw [g, ← Real.exp_nat_mul]; congr 1; push_cast; /-> ⊢ 2 * (-cm_kappa * ‖X‖ ^ 2) = -(2 * cm_kappa) * ‖X‖ ^ 2 -/ ring

theorem norm_g : ∫ X, g X ^ 2 = √(Real.pi / (2 * cm_kappa)) ^ 3 := by
  have hp : 0 < 2 * cm_kappa := by norm_num [cm_kappa]
  have b := hermiteGauss_gaussian (l := 0) (P := 0) (C := 0) hp le_rfl
  --> b : ∫ (x : Space), Real.exp (-0 * ‖x - 0‖ ^ 2) * hermiteGauss (2 * cm_kappa) 0 (0 - x) = √(Real.pi / (2 * cm_kappa + 0)) ^ 3 * hermiteGauss (2 * cm_kappa * 0 / (2 * cm_kappa + 0)) 0 (0 - 0)
  simp only [hermiteGauss_zero, zero_sub, norm_neg] at b
  --> b : ∫ (x : Space), Real.exp (-0 * ‖x - 0‖ ^ 2) * Real.exp (-(2 * cm_kappa) * ‖x‖ ^ 2) = √(Real.pi / (2 * cm_kappa + 0)) ^ 3 * Real.exp (-… * ‖0‖ ^ 2)
  simp only [neg_zero, zero_mul, Real.exp_zero, one_mul, add_zero, sub_zero, mul_zero, zero_div] at b
  --> b : ∫ (x : Space), Real.exp (-(2 * cm_kappa) * ‖x‖ ^ 2) = √(Real.pi / (2 * cm_kappa)) ^ 3 * 1
  simp only [g_sq]
  --> ⊢ ∫ (X : Space), Real.exp (-(2 * cm_kappa) * ‖X‖ ^ 2) = √(Real.pi / (2 * cm_kappa)) ^ 3
  rw [b]; /-> ⊢ √(Real.pi / (2 * cm_kappa)) ^ 3 * 1 = √(Real.pi / (2 * cm_kappa)) ^ 3 -/ simp

theorem mean_gauss {s : ℝ} (hs : 0 ≤ s) (r : Space) :
    ∫ X, Real.exp (-s * ‖X + r‖ ^ 2) * g X ^ 2 = √(2 * cm_kappa / (2 * cm_kappa + s)) ^ 3 *
      Real.exp (-(2 * cm_kappa * s / (2 * cm_kappa + s)) * ‖r‖ ^ 2) * ∫ X, g X ^ 2 := by
  have hp : 0 < 2 * cm_kappa := by norm_num [cm_kappa]
  have a := hermiteGauss_gaussian (l := 0) (P := 0) (C := -r) hp hs
  --> a : ∫ (x : Space), Real.exp (-s * ‖x - -r‖ ^ 2) * hermiteGauss (2 * cm_kappa) 0 (0 - x) = √(Real.pi / (2 * cm_kappa + s)) ^ 3 * hermiteGauss (2 * cm_kappa * s / (2 * cm_kappa + s)) 0 (0 - -r)
  have b := hermiteGauss_gaussian (l := 0) (P := 0) (C := 0) hp le_rfl
  --> b : ∫ (x : Space), Real.exp (-0 * ‖x - 0‖ ^ 2) * hermiteGauss (2 * cm_kappa) 0 (0 - x) = √(Real.pi / (2 * cm_kappa + 0)) ^ 3 * hermiteGauss (2 * cm_kappa * 0 / (2 * cm_kappa + 0)) 0 (0 - 0)
  simp only [hermiteGauss_zero, zero_sub, sub_neg_eq_add, norm_neg, neg_neg, zero_add] at a b
  --> a : ∫ (x : Space), Real.exp (-s * ‖x + r‖ ^ 2) * Real.exp (-(2 * cm_kappa) * ‖x‖ ^ 2) = √(Real.pi / (2 * cm_kappa + s)) ^ 3 * Real.exp (-… * ‖r‖ ^ 2)
  --> b : ∫ (x : Space), Real.exp (-0 * ‖x - 0‖ ^ 2) * Real.exp (-(2 * cm_kappa) * ‖x‖ ^ 2) = √(Real.pi / (2 * cm_kappa + 0)) ^ 3 * Real.exp (-… * ‖0‖ ^ 2)
  simp only [g_sq]
  --> ⊢ ∫ (X : Space), Real.exp (-s * ‖X + r‖ ^ 2) * Real.exp (-(2 * cm_kappa) * ‖X‖ ^ 2) = … * ∫ (X : Space), Real.exp (-(2 * cm_kappa) * ‖X‖ ^ 2)
  rw [a]
  --> ⊢ √(Real.pi / (2 * cm_kappa + s)) ^ 3 * … = √(2 * cm_kappa / (2 * cm_kappa + s)) ^ 3 * Real.exp (-(2 * cm_kappa * s / (2 * cm_kappa + s)) * ‖r‖ ^ 2) * …
  simp only [neg_zero, zero_mul, Real.exp_zero, one_mul, add_zero, sub_zero, mul_zero, zero_div] at b
  --> b : ∫ (x : Space), Real.exp (-(2 * cm_kappa) * ‖x‖ ^ 2) = √(Real.pi / (2 * cm_kappa)) ^ 3 * 1
  rw [b]
  --> ⊢ … = … * (√(Real.pi / (2 * cm_kappa)) ^ 3 * 1)
  have : √(Real.pi / (2 * cm_kappa + s)) = √(2 * cm_kappa / (2 * cm_kappa + s)) * √(Real.pi / (2 * cm_kappa)) := by
    rw [← Real.sqrt_mul (by positivity)]; congr 1
    --> ⊢ Real.pi / (2 * cm_kappa + s) = 2 * cm_kappa / (2 * cm_kappa + s) * (Real.pi / (2 * cm_kappa))
    have := hp.ne'
    --> this : 2 * cm_kappa ≠ 0
    field_simp
    --> ⊢ 1 = cm_kappa / cm_kappa
    simp [show cm_kappa ≠ 0 by norm_num [cm_kappa]]
  rw [this]; /-> ⊢ (… * √(Real.pi / (2 * cm_kappa))) ^ 3 * … = √(2 * cm_kappa / (2 * cm_kappa + s)) ^ 3 * Real.exp (-(2 * cm_kappa * s / (2 * cm_kappa + s)) * ‖r‖ ^ 2) * … -/ ring

theorem pd_g (k : Fin 3) (X : Space) : pd (unit k) g X = -(2 * cm_kappa) * X k * g X := by
  unfold g
  --> ⊢ pd (unit k) (fun X => Real.exp (-cm_kappa * ‖X‖ ^ 2)) X = -(2 * cm_kappa) * X.ofLp k * Real.exp (-cm_kappa * ‖X‖ ^ 2)
  have h := pd_norm_sq k 0 X
  --> h : pd (unit k) (fun y => ‖y - 0‖ ^ 2) X = 2 * (X.ofLp k - WithLp.ofLp 0 k)
  simp only [sub_zero] at h
  --> h : pd (unit k) (fun y => ‖y‖ ^ 2) X = 2 * (X.ofLp k - WithLp.ofLp 0 k)
  simp (disch := fun_prop) only [pd_exp, pd_const_mul, h]
  --> ⊢ Real.exp (-cm_kappa * ‖X‖ ^ 2) * (-cm_kappa * (2 * (X.ofLp k - WithLp.ofLp 0 k))) = …
  simp
  --> ⊢ Real.exp (-(cm_kappa * ‖X‖ ^ 2)) * (cm_kappa * (2 * X.ofLp k)) = 2 * cm_kappa * X.ofLp k * Real.exp (-(cm_kappa * ‖X‖ ^ 2))
  ring

theorem pd_g_sq (k : Fin 3) (X : Space) : pd (unit k) (fun X => g X ^ 2) X = -(4 * cm_kappa) * X k * g X ^ 2 := by
  have : DifferentiableAt ℝ g X := by unfold g; /-> ⊢ DifferentiableAt ℝ (fun X => Real.exp (-cm_kappa * ‖X‖ ^ 2)) X -/ fun_prop
  simp only [sq, pd_mul this this, pd_g]
  --> ⊢ -(2 * cm_kappa) * X.ofLp k * g X * g X + g X * (-(2 * cm_kappa) * X.ofLp k * g X) = -(4 * cm_kappa) * X.ofLp k * (g X * g X)
  ring

theorem trial_g_sq : Trial fun X => g X ^ 2 := by have := trial_g; /-> this : Trial g -/ fun_prop

theorem moment_one (k : Fin 3) : ∫ X : Space, X k * g X ^ 2 = 0 := by
  have h := by_parts (f := fun _ : Space => (1 : ℝ)) (by fun_prop) trial_g_sq (unit k)
  --> h : ∫ (x : Space), 1 * pd (unit k) (fun X => g X ^ 2) x = -∫ (x : Space), pd (unit k) (fun x => 1) x * g x ^ 2
  have e : ∫ X : Space, 1 * (-(4 * cm_kappa) * X k * g X ^ 2) = -(4 * cm_kappa) * ∫ X : Space, X k * g X ^ 2 := by
    rw [← integral_const_mul]; /-> ⊢ … = ∫ (a : Space), -(4 * cm_kappa) * (a.ofLp k * g a ^ 2) -/ exact integral_congr_ae (.of_forall fun x => by ring)
  simp only [pd_g_sq, pd_const, zero_mul, integral_zero, neg_zero] at h
  --> h : ∫ (x : Space), 1 * (-(4 * cm_kappa) * x.ofLp k * g x ^ 2) = 0
  rw [e] at h
  --> h : -(4 * cm_kappa) * ∫ (X : Space), X.ofLp k * g X ^ 2 = 0
  exact (mul_eq_zero.1 h).resolve_left (by norm_num [cm_kappa])

theorem moment_two (k : Fin 3) : ∫ X : Space, X k ^ 2 * g X ^ 2 = 1 / (4 * cm_kappa) * ∫ X, g X ^ 2 := by
  have h := by_parts (f := fun X : Space => X k) (by fun_prop) trial_g_sq (unit k)
  --> h : ∫ (x : Space), x.ofLp k * pd (unit k) (fun X => g X ^ 2) x = -∫ (x : Space), pd (unit k) (fun X => X.ofLp k) x * g x ^ 2
  have e : ∫ X : Space, X k * (-(4 * cm_kappa) * X k * g X ^ 2) = -(4 * cm_kappa) * ∫ X : Space, X k ^ 2 * g X ^ 2 := by
    rw [← integral_const_mul]; /-> ⊢ … = ∫ (a : Space), -(4 * cm_kappa) * (a.ofLp k ^ 2 * g a ^ 2) -/ exact integral_congr_ae (.of_forall fun x => by ring)
  have c (X : Space) : pd (unit k) (fun X : Space => X k) X = 1 := by
    rw [pd_coord]; /-> ⊢ (if k = k then 1 else 0) = 1 -/ simp [unit]
  simp only [pd_g_sq, c, one_mul] at h
  --> h : ∫ (x : Space), x.ofLp k * (-(4 * cm_kappa) * x.ofLp k * g x ^ 2) = -∫ (X : Space), g X ^ 2
  rw [e] at h
  --> h : -(4 * cm_kappa) * ∫ (X : Space), X.ofLp k ^ 2 * g X ^ 2 = -∫ (X : Space), g X ^ 2
  have : cm_kappa ≠ 0 := by norm_num [cm_kappa]
  field_simp
  --> ⊢ (∫ (X : Space), X.ofLp k ^ 2 * g X ^ 2) * 4 * cm_kappa = ∫ (X : Space), g X ^ 2
  linarith

theorem mean_sq (r : Space) : ∫ X, ‖X + r‖ ^ 2 * g X ^ 2 = (‖r‖ ^ 2 + 3 / (4 * cm_kappa)) * ∫ X, g X ^ 2 := by
  have t := trial_g_sq
  --> t : Trial fun X => g X ^ 2
  have i0 : Integrable fun X => g X ^ 2 := by fun_prop
  have i1 (k : Fin 3) : Integrable fun X : Space => X k * g X ^ 2 := by fun_prop
  have i2 (k : Fin 3) : Integrable fun X : Space => X k ^ 2 * g X ^ 2 := by fun_prop
  have e (X : Space) : ‖X + r‖ ^ 2 * g X ^ 2 =
      ∑ k, (X k ^ 2 * g X ^ 2 + 2 * r k * (X k * g X ^ 2) + r k ^ 2 * g X ^ 2) := by
    rw [EuclideanSpace.real_norm_sq_eq, sum_mul]
    --> ⊢ ∑ i, (X + r).ofLp i ^ 2 * g X ^ 2 = …
    exact sum_congr rfl fun k _ => by rw [PiLp.add_apply]; /-> k : Fin 3;  x✝ : k ∈ univ  ⊢ (X.ofLp k + r.ofLp k) ^ 2 * g X ^ 2 = … + r.ofLp k ^ 2 * g X ^ 2 -/ ring
  have i4 (k : Fin 3) : Integrable fun X : Space => X k ^ 2 * g X ^ 2 + 2 * r k * (X k * g X ^ 2) + r k ^ 2 * g X ^ 2 :=
    ((i2 k).add ((i1 k).const_mul _)).add (i0.const_mul _)
  rw [integral_congr_ae (.of_forall e), integral_finsetSum _ fun k _ => i4 k]
  --> ⊢ ∑ i, ∫ (a : Space), a.ofLp i ^ 2 * g a ^ 2 + 2 * r.ofLp i * (a.ofLp i * g a ^ 2) + r.ofLp i ^ 2 * g a ^ 2 = …
  have h (k : Fin 3) : ∫ X : Space, (X k ^ 2 * g X ^ 2 + 2 * r k * (X k * g X ^ 2) + r k ^ 2 * g X ^ 2) =
      (1 / (4 * cm_kappa) + r k ^ 2) * ∫ X, g X ^ 2 := by
    have i3 : Integrable fun X : Space => X k ^ 2 * g X ^ 2 + 2 * r k * (X k * g X ^ 2) :=
      (i2 k).add ((i1 k).const_mul _)
    rw [integral_add i3 (i0.const_mul _), integral_add (i2 k) ((i1 k).const_mul _), integral_const_mul,
      integral_const_mul, moment_one, moment_two]
    --> ⊢ (1 / (4 * cm_kappa) * ∫ (X : Space), g X ^ 2) + 2 * r.ofLp k * 0 + r.ofLp k ^ 2 * ∫ (a : Space), g a ^ 2 = …
    ring
  simp only [h, EuclideanSpace.real_norm_sq_eq, Fin.sum_univ_three]
  --> ⊢ (((1 / (4 * cm_kappa) + r.ofLp 0 ^ 2) * ∫ (X : Space), g X ^ 2) + (1 / (4 * cm_kappa) + r.ofLp 1 ^ 2) * ∫ (X : Space), g X ^ 2) + (1 / (4 * cm_kappa) + r.ofLp 2 ^ 2) * ∫ (X : Space), g X ^ 2 = (r.ofLp 0 ^ 2 + r.ofLp 1 ^ 2 + r.ofLp 2 ^ 2 + 3 / (4 * cm_kappa)) * ∫ (X : Space), g X ^ 2
  ring

theorem grad_g : ∫ X, gradSq g X = 3 * cm_kappa * ∫ X, g X ^ 2 := by
  have e (X : Space) : gradSq g X = 4 * cm_kappa ^ 2 * (‖X + 0‖ ^ 2 * g X ^ 2) := by
    simp only [gradSq, pd_g, add_zero, EuclideanSpace.real_norm_sq_eq, Fin.sum_univ_three]
    --> ⊢ (-(2 * cm_kappa) * X.ofLp 0 * g X) ^ 2 + (-(2 * cm_kappa) * X.ofLp 1 * g X) ^ 2 + (-(2 * cm_kappa) * X.ofLp 2 * g X) ^ 2 = 4 * cm_kappa ^ 2 * ((X.ofLp 0 ^ 2 + X.ofLp 1 ^ 2 + X.ofLp 2 ^ 2) * g X ^ 2)
    ring
  rw [integral_congr_ae (.of_forall e), integral_const_mul, mean_sq]
  --> ⊢ 4 * cm_kappa ^ 2 * ((‖0‖ ^ 2 + 3 / (4 * cm_kappa)) * ∫ (X : Space), g X ^ 2) = …
  have : cm_kappa ≠ 0 := by norm_num [cm_kappa]
  simp
  --> ⊢ 4 * cm_kappa ^ 2 * (3 / (4 * cm_kappa) * ∫ (X : Space), g X ^ 2) = 3 * cm_kappa * ∫ (X : Space), g X ^ 2
  field_simp

/-- The mean of the potential. -/
theorem mean_U (hs : ∀ j < ob_J, 0 ≤ ob_s j) (r : Space) : ∫ X, U ‖X + r‖ * g X ^ 2 = V ‖r‖ * ∫ X, g X ^ 2 := by
  have t := trial_g_sq
  --> t : Trial fun X => g X ^ 2
  have i0 : Integrable fun X : Space => ‖X + r‖ ^ 2 * g X ^ 2 := by fun_prop
  have i1 (j) (hj : j ∈ range ob_J) : Integrable fun X : Space =>
      ob_c j * (Real.exp (-ob_s j * ‖X + r‖ ^ 2) * g X ^ 2) := by
    have : Tempered fun X : Space => Real.exp (-ob_s j * ‖X + r‖ ^ 2) :=
      Tempered.gaussian (A := fun X : Space => X + r) (by fun_prop) (hs j (mem_range.1 hj))
    have t : Trial fun X => Real.exp (-ob_s j * ‖X + r‖ ^ 2) * g X ^ 2 := trial_g_sq.tempered_mul this
    exact t.rapid.integrable.const_mul _
  have e (X : Space) : U ‖X + r‖ * g X ^ 2 = ob_A * (‖X + r‖ ^ 2 * g X ^ 2) +
      ∑ j ∈ range ob_J, ob_c j * (Real.exp (-ob_s j * ‖X + r‖ ^ 2) * g X ^ 2) := by
    rw [U, add_mul, sum_mul]
    --> ⊢ ob_A * ‖X + r‖ ^ 2 * g X ^ 2 + ∑ i ∈ range ob_J, ob_c i * Real.exp (-ob_s i * ‖X + r‖ ^ 2) * g X ^ 2 = …
    simp only [mul_assoc]
  rw [integral_congr_ae (.of_forall e), integral_add (i0.const_mul _) (integrable_finsetSum _ i1),
    integral_const_mul, mean_sq, integral_finsetSum _ i1, V, add_mul (ob_A * _), sum_mul]
  --> ⊢ ob_A * ((‖r‖ ^ 2 + 3 / (4 * cm_kappa)) * ∫ (X : Space), g X ^ 2) + ∑ i ∈ range ob_J, ∫ (a : Space), ob_c i * (Real.exp (-ob_s i * ‖a + r‖ ^ 2) * g a ^ 2) = (ob_A * (‖r‖ ^ 2 + 3 / (4 * cm_kappa)) * ∫ (X : Space), g X ^ 2) + ∑ i ∈ range ob_J, cm_c i * Real.exp (-cm_s i * ‖r‖ ^ 2) * ∫ (X : Space), g X ^ 2
  congr 1
  --> ⊢ … = … * ∫ (X : Space), g X ^ 2
  · ring
  --> ⊢ ∑ i ∈ range ob_J, ∫ (a : Space), ob_c i * (Real.exp (-ob_s i * ‖a + r‖ ^ 2) * g a ^ 2) = ∑ i ∈ range ob_J, cm_c i * Real.exp (-cm_s i * ‖r‖ ^ 2) * ∫ (X : Space), g X ^ 2
  · exact sum_congr rfl fun j hj => by
      --> j : ℕ;  hj : j ∈ range ob_J
      --> ⊢ ∫ (a : Space), ob_c j * (Real.exp (-ob_s j * ‖a + r‖ ^ 2) * g a ^ 2) = cm_c j * Real.exp (-cm_s j * ‖r‖ ^ 2) * ∫ (X : Space), g X ^ 2
      rw [integral_const_mul, mean_gauss (hs j (mem_range.1 hj)), cm_c, cm_s]; /-> ⊢ ob_c j * (√(2 * cm_kappa / (2 * cm_kappa + ob_s j)) ^ 3 * Real.exp (-(2 * cm_kappa * ob_s j / (2 * cm_kappa + ob_s j)) * ‖r‖ ^ 2) * ∫ (X : Space), g X ^ 2) = ob_c j * √(2 * cm_kappa / (2 * cm_kappa + ob_s j)) ^ 3 * Real.exp (-(2 * cm_kappa * ob_s j / (2 * cm_kappa + ob_s j)) * ‖r‖ ^ 2) * ∫ (X : Space), g X ^ 2 -/ ring

theorem tempered_rel (i : Fin 12) : Tempered fun y : Config 11 => rel y i := by
  unfold rel
  --> ⊢ Tempered fun y => Fin.cons 0 y i - (1 / 12) • ∑ a, y a
  refine Fin.cases ?_ (fun a => ?_) i
  --> ⊢ Tempered fun y => Fin.cons 0 y 0 - (1 / 12) • ∑ a, y a
  · simp only [Fin.cons_zero]; /-> ⊢ Tempered fun y => 0 - (1 / 12) • ∑ a, y a -/ fun_prop
  --> a : Fin 11  ⊢ Tempered fun y => Fin.cons 0 y a.succ - (1 / 12) • ∑ a, y a
  · simp only [Fin.cons_succ]; /-> ⊢ Tempered fun y => y a - (1 / 12) • ∑ a, y a -/ fun_prop

theorem tempered_V (hs : ∀ j < ob_J, 0 ≤ ob_s j) {E : Type*} [NormedAddCommGroup E] [NormedSpace ℝ E]
    {A : E → Space} (hA : Tempered A) : Tempered fun y => V ‖A y‖ := by
  have hκ : 0 < cm_kappa := by norm_num [cm_kappa]
  have t (j) (hj : j ∈ range ob_J) : Tempered fun y => Real.exp (-cm_s j * ‖A y‖ ^ 2) :=
    Tempered.gaussian hA (by have := hs j (mem_range.1 hj); unfold cm_s; /-> j : ℕ;  hj : j ∈ range ob_J;  this : 0 ≤ ob_s j  ⊢ 0 ≤ 2 * cm_kappa * ob_s j / (2 * cm_kappa + ob_s j) -/ positivity)
  have : Tempered fun y => ∑ j ∈ range ob_J, cm_c j * Real.exp (-cm_s j * ‖A y‖ ^ 2) :=
    .sum _ fun j hj => by have := t j hj; /-> j : ℕ;  hj : j ∈ range ob_J;  this : Tempered fun y => Real.exp (-cm_s j * ‖A y‖ ^ 2)  ⊢ Tempered fun y => cm_c j * Real.exp (-cm_s j * ‖A y‖ ^ 2) -/ fun_prop
  unfold V; /-> ⊢ Tempered fun y => ob_A * (‖A y‖ ^ 2 + 3 / (4 * cm_kappa)) + ∑ j ∈ range ob_J, cm_c j * Real.exp (-cm_s j * ‖A y‖ ^ 2) -/ fun_prop

theorem tempered_U (hs : ∀ j < ob_J, 0 ≤ ob_s j) {E : Type*} [NormedAddCommGroup E] [NormedSpace ℝ E]
    {A : E → Space} (hA : Tempered A) : Tempered fun y => U ‖A y‖ := by
  have t (j) (hj : j ∈ range ob_J) : Tempered fun y => Real.exp (-ob_s j * ‖A y‖ ^ 2) :=
    Tempered.gaussian hA (hs j (mem_range.1 hj))
  have : Tempered fun y => ∑ j ∈ range ob_J, ob_c j * Real.exp (-ob_s j * ‖A y‖ ^ 2) :=
    .sum _ fun j hj => by have := t j hj; /-> j : ℕ;  hj : j ∈ range ob_J;  this : Tempered fun y => Real.exp (-ob_s j * ‖A y‖ ^ 2)  ⊢ Tempered fun y => ob_c j * Real.exp (-ob_s j * ‖A y‖ ^ 2) -/ fun_prop
  unfold U; /-> ⊢ Tempered fun y => ob_A * ‖A y‖ ^ 2 + ∑ j ∈ range ob_J, ob_c j * Real.exp (-ob_s j * ‖A y‖ ^ 2) -/ fun_prop

def S₀ : Particles 12 := ⟨m, fun _ => 0, Pauli 6⟩
/-- The repulsion of the pairs. -/
def rep (x : Config 12) : ℝ := ∑ i, ∑ j ∈ Iio i, w ‖x i - x j‖
def pot (x : Config 12) : ℝ := ∑ i, U ‖x i‖ + rep x

theorem tempered_rep (hp : PairW.Facts) {E : Type*} [NormedAddCommGroup E] [NormedSpace ℝ E] {A : Fin 12 → E → Space}
    (hA : ∀ i, Tempered (A i)) : Tempered fun y => rep fun i => A i y := by
  have h (i j : Fin 12) := tempered_w hp (A := fun y => A i y - A j y) (by have := hA i; have := hA j; /-> i j : Fin 12;  this✝ : Tempered (A i);  this : Tempered (A j)  ⊢ Tempered fun y => A i y - A j y -/ fun_prop)
  --> h : ∀ (i j : Fin 12), Tempered fun y => w ‖A i y - A j y‖
  exact .sum _ fun i _ => .sum _ fun j _ => h i j

theorem tempered_pot (hs : ∀ j < ob_J, 0 ≤ ob_s j) (hp : PairW.Facts) : Tempered pot := by
  have h (i : Fin 12) := tempered_U hs (A := fun x : Config 12 => x i) (by fun_prop)
  --> h : ∀ (i : Fin 12), Tempered fun y => U ‖y i‖
  have h1 : Tempered fun x : Config 12 => ∑ i, U ‖x i‖ := .sum _ fun i _ => h i
  have hi (i : Fin 12) : Tempered fun x : Config 12 => x i := by fun_prop
  have h2 := tempered_rep hp hi
  --> h2 : Tempered fun y => rep fun i => y i
  exact h1.add h2

theorem regular (h : OneBody.Facts) (hp : PairW.Facts) : Regular (S₀.perturb pot) := by
  have r0 : Regular S₀ := Mild.regular (by show Mild fun _ => (0 : ℝ); fun_prop) (fun _ => one_pos) (sector_pauli 6)
  have hA : 0 ≤ ob_A := by
    have := h.1.2.1
    --> this : 0 ≤ ob_B
    rw [ob_B] at this
    --> this : 0 ≤ ob_A - ob_a ^ 2 / 2
    nlinarith [sq_nonneg ob_a]
  have e {c s r : ℝ} (hs : 0 ≤ s) : -|c| ≤ c * Real.exp (-s * r ^ 2) := by
    have h1 : Real.exp (-s * r ^ 2) ≤ 1 := Real.exp_le_one_iff.2 (by nlinarith [sq_nonneg r])
    have h2 := Real.exp_pos (-s * r ^ 2)
    --> h2 : 0 < Real.exp (-s * r ^ 2)
    have h3 := neg_abs_le (c * Real.exp (-s * r ^ 2))
    --> h3 : -|c * Real.exp (-s * r ^ 2)| ≤ c * Real.exp (-s * r ^ 2)
    rw [abs_mul, abs_of_pos h2] at h3
    --> h3 : -(|c| * Real.exp (-s * r ^ 2)) ≤ c * Real.exp (-s * r ^ 2)
    nlinarith [abs_nonneg c]
  refine r0.perturb (tempered_pot h.2.1 hp).weight
    (∑ _i : Fin 12, (∑ j ∈ range ob_J, -|ob_c j|) + ∑ i : Fin 12, ∑ _j ∈ Iio i, ∑ l ∈ range pw_J, -|pw_w l|) fun x => ?_
  --> x : Config 12
  --> ⊢ ∑ _i, ∑ j ∈ range ob_J, -|ob_c j| + ∑ i, ∑ _j < i, ∑ l ∈ range pw_J, -|pw_w l| ≤ pot x
  refine add_le_add (sum_le_sum fun i _ => ?_) (sum_le_sum fun i _ => sum_le_sum fun j _ => ?_)
  --> i : Fin 12;  x✝ : i ∈ univ  ⊢ ∑ j ∈ range ob_J, -|ob_c j| ≤ U ‖x i‖
  · exact (sum_le_sum fun j hj => e (h.2.1 j (mem_range.1 hj))).trans (le_add_of_nonneg_left (by positivity))
  --> i : Fin 12;  x✝¹ : i ∈ univ;  j : Fin 12;  x✝ : j ∈ Iio i
  --> ⊢ ∑ l ∈ range pw_J, -|pw_w l| ≤ w ‖x i - x j‖
  · exact sum_le_sum fun l hl => e (hp.1.2.1 l (mem_range.1 hl)).le

theorem atLeast (h : OneBody.Facts) (hp : PairW.Facts) (hm : Many.Facts) : AtLeast (S₀.perturb pot) mb_E := by
  have reg := regular h hp
  --> reg : Regular (S₀.perturb pot)
  refine reg.le_groundEnergy_iff.1 (reg.le_groundEnergy_iff_states.2 fun ψ hs => ?_)
  --> ψ : (Fin 12 → Space) → ℝ;  hs : (S₀.perturb pot).IsState ψ  ⊢ mb_E ≤ (S₀.perturb pot).energy ψ
  obtain ⟨h1, h2, hP, hN⟩ := hs
  --> h1 : ContDiff ℝ (↑⊤) ψ;  h2 : HasCompactSupport ψ;  hP : (S₀.perturb pot).Allowed ψ
  --> hN : ∫ (x : Fin 12 → Space), ψ x ^ 2 = 1
  have hψ : Test ψ := ⟨h1, h2⟩
  have ht := tempered_pot h.2.1 hp
  --> ht : Tempered pot
  rw [energy_eq (S := S₀.perturb pot) (Tempered.weight (by
    --> ⊢ Tempered (S₀.perturb pot).potential
    show Tempered fun x => 0 + pot x
    fun_prop)) hψ.trial]
  --> ⊢ mb_E ≤ ∑ i, (∫ (x : Config 12), gradSqOf i ψ x) / (2 * (S₀.perturb pot).mass i) + ∫ (x : Fin 12 → Space), (S₀.perturb pot).potential x * ψ x ^ 2
  refine (Many.normalised h hp hm hψ hP hN).trans_eq ?_
  --> ⊢ ∑ i, ((∫ (x : Config 12), gradSqOf i ψ x) / 2 + ∫ (x : Config 12), U ‖x i‖ * ψ x ^ 2) + ∑ i, ∑ j < i, ∫ (x : Config 12), w ‖x i - x j‖ * ψ x ^ 2 = …
  have iT {v : Config 12 → ℝ} (hv : Tempered v) : Integrable fun x => v x * ψ x ^ 2 :=
    (hv.weight.mul_rapid (hψ.pow 2).rapid).integrable
  have i1 (i : Fin 12) := iT (tempered_U h.2.1 (A := fun x : Config 12 => x i) (by fun_prop))
  --> i1 : ∀ (i : Fin 12), Integrable (fun x => U ‖x i‖ * ψ x ^ 2) volume
  have i2 (i j : Fin 12) := iT (tempered_w hp (A := fun x : Config 12 => x i - x j) (by fun_prop))
  --> i2 : ∀ (i j : Fin 12), Integrable (fun x => w ‖x i - x j‖ * ψ x ^ 2) volume
  have e1 : ∫ x, (S₀.perturb pot).potential x * ψ x ^ 2 = ∑ i, (∫ x, U ‖x i‖ * ψ x ^ 2) +
      ∑ i, ∑ j ∈ Iio i, ∫ x, w ‖x i - x j‖ * ψ x ^ 2 := by
    have e (x : Config 12) : (S₀.perturb pot).potential x * ψ x ^ 2 = ∑ i, U ‖x i‖ * ψ x ^ 2 +
        ∑ i, ∑ j ∈ Iio i, w ‖x i - x j‖ * ψ x ^ 2 := by
      simp only [Particles.perturb, S₀, pot, rep, zero_add, add_mul, sum_mul]
    rw [integral_congr_ae (.of_forall e), integral_add (integrable_finsetSum _ fun i _ => i1 i)
      (integrable_finsetSum _ fun i _ => integrable_finsetSum _ fun j _ => i2 i j), integral_finsetSum _ fun i _ => i1 i,
      integral_finsetSum _ fun i _ => integrable_finsetSum _ fun j _ => i2 i j]
    --> ⊢ (∑ i, ∫ (a : Config 12), U ‖a i‖ * ψ a ^ 2) + ∑ i, ∫ (a : Config 12), ∑ i_1 < i, w ‖a i - a i_1‖ * ψ a ^ 2 = …
    congr 1
    --> ⊢ ∑ i, ∫ (a : Config 12), ∑ i_1 < i, w ‖a i - a i_1‖ * ψ a ^ 2 = ∑ i, ∑ j < i, ∫ (x : Fin 12 → Space), w ‖x i - x j‖ * ψ x ^ 2
    exact sum_congr rfl fun i _ => integral_finsetSum _ fun j _ => i2 i j
  rw [e1, sum_add_distrib, ← add_assoc]
  --> ⊢ (∑ x, (∫ (x_1 : Config 12), gradSqOf x ψ x_1) / 2 + ∑ x, ∫ (x_1 : Config 12), U ‖x_1 x‖ * ψ x_1 ^ 2) + … = (… + ∑ i, ∫ (x : Fin 12 → Space), U ‖x i‖ * ψ x ^ 2) + ∑ i, ∑ j < i, ∫ (x : Fin 12 → Space), w ‖x i - x j‖ * ψ x ^ 2
  congr 2
  --> ⊢ ∑ x, (∫ (x_1 : Config 12), gradSqOf x ψ x_1) / 2 = ∑ i, (∫ (x : Config 12), gradSqOf i ψ x) / (2 * (S₀.perturb pot).mass i)
  exact sum_congr rfl fun i _ => by simp [Particles.perturb, S₀]

theorem tempered_W (h : OneBody.Facts) (hw : PairW.Facts) :
    Tempered fun y : Config 11 => ∑ i, V ‖rel y i‖ + rep (rel y) := by
  have t1 : Tempered fun y : Config 11 => ∑ i, V ‖rel y i‖ := .sum _ fun i _ => tempered_V h.2.1 (tempered_rel i)
  have t2 : Tempered fun y : Config 11 => rep (rel y) := tempered_rep hw tempered_rel
  exact t1.add t2

theorem slice (h : OneBody.Facts) (hw : PairW.Facts) (hM : Many.Facts) {ψ : Config 12 → ℝ} (hP : Pauli 6 ψ) (u : Config 11 → ℝ) (X : Space) (hu : Test u)
    (hψ : ∀ x : Config 12, u (internal x) = ψ fun i => x i + (X - massCentre m x)) :
    (mb_E - cm_kappa / 8) * ∫ y, u y ^ 2 ≤
      ∫ y, (internalKinetic m u y + (∑ i, V ‖rel y i‖ + rep (rel y)) * u y ^ 2) := by
  have hm : ∀ i, 0 < m i := fun _ => one_pos
  have hs := h.2.1
  --> hs : ∀ j < ob_J, 0 ≤ ob_s j
  have hp := tempered_pot hs hw
  --> hp : Tempered pot
  obtain ⟨tφ, nφ, eφ⟩ := trial_internal (S := S₀) (W := fun _ => 0) hm (Tempered.weight (by fun_prop))
    (fun _ => rfl) trial_g hu.trial
  --> tφ : Trial fun x => g (massCentre S₀.mass x) * u (internal x)
  --> nφ : ∫ (x : Config (11 + 1)), (g (massCentre S₀.mass x) * u (internal x)) ^ 2 = (∫ (X : Space), g X ^ 2) * ∫ (y : Config 11), u y ^ 2
  --> eφ : (S₀.energy fun x => g (massCentre S₀.mass x) * u (internal x)) = ((∫ (X : Space), gradSq g X) / (2 * ∑ i, S₀.mass i) * ∫ (y : Config 11), u y ^ 2) + (∫ (X : Space), g X ^ 2) * ∫ (y : Config 11), internalKinetic S₀.mass u y + 0 * u y ^ 2
  set φ : Config 12 → ℝ := fun x => g (massCentre m x) * u (internal x) with hφ
  have pφ : Pauli 6 φ := by
    intro i j hij hs x
    --> i j : Fin 12;  hij : i ≠ j;  hs : ↑i < 6 ↔ ↑j < 6;  x : Fin 12 → Space
    --> ⊢ φ (x ∘ ⇑(Equiv.swap i j)) = -φ x
    have c : massCentre m (x ∘ Equiv.swap i j) = massCentre m x := by
      change R _ = R _
      --> ⊢ R (x ∘ ⇑(Equiv.swap i j)) = R x
      rw [R_eq, R_eq]
      --> ⊢ (1 / 12) • ∑ i_1, (x ∘ ⇑(Equiv.swap i j)) i_1 = (1 / 12) • ∑ i, x i
      exact congrArg _ (Equiv.sum_comp (Equiv.swap i j) x)
    simp only [hφ, c, hψ]
    --> ⊢ (g (massCentre m x) * ψ fun i_1 => (x ∘ ⇑(Equiv.swap i j)) i_1 + (X - massCentre m x)) = -(g (massCentre m x) * ψ fun i => x i + (X - massCentre m x))
    rw [← mul_neg, ← hP i j hij hs]
    --> ⊢ … = g (massCentre m x) * ψ ((fun i => x i + (X - massCentre m x)) ∘ ⇑(Equiv.swap i j))
    rfl
  replace tφ : Trial φ := tφ
  replace nφ : ∫ x, φ x ^ 2 = (∫ X, g X ^ 2) * ∫ y, u y ^ 2 := nφ
  replace eφ : S₀.energy φ = (∫ X, gradSq g X) / (2 * ∑ i, m i) * (∫ y, u y ^ 2) +
    (∫ X, g X ^ 2) * ∫ y, (internalKinetic m u y + 0 * u y ^ 2) := eφ
  have low := (atLeast h hw hM).admits (φ := φ) (Tempered.weight (by
    --> ⊢ Tempered (S₀.perturb pot).potential
    show Tempered fun x => 0 + pot x
    fun_prop)) ((smoothable_pauli 6).admits tφ pφ)
  --> low : mb_E * ∫ (x : Config 12), φ x ^ 2 ≤ (S₀.perturb pot).energy φ
  rw [energy_perturb (S := S₀) (Tempered.weight (by show Tempered fun x => (0 : ℝ); fun_prop)) hp.weight tφ] at low
  --> low : mb_E * ∫ (x : Config 12), φ x ^ 2 ≤ S₀.energy φ + mean pot φ
  set c := ∫ X, g X ^ 2 with hc
  have cpos : 0 < c := by
    have : 0 < cm_kappa := by norm_num [cm_kappa]
    rw [hc, norm_g]; /-> ⊢ 0 < √(Real.pi / (2 * cm_kappa)) ^ 3 -/ positivity
  have mv : mean pot φ = c * ∫ y, (∑ i, V ‖rel y i‖ + rep (rel y)) * u y ^ 2 := by
    let G (p : Space × Config 11) : ℝ := (∑ i, U ‖p.1 + rel p.2 i‖ + rep (rel p.2)) * (g p.1 ^ 2 * u p.2 ^ 2)
    have eG (x : Config 12) : pot x * φ x ^ 2 = G (massCentre m x, internal x) := by
      have r1 : rep (rel (internal x)) = rep x := by simp only [rep, rel_internal, sub_sub_sub_cancel_right]
      simp only [G, pot, hφ, mul_pow, r1]
      --> ⊢ (∑ i, U ‖x i‖ + rep x) * (g (massCentre m x) ^ 2 * u (internal x) ^ 2) = (∑ x_1, U ‖massCentre m x + rel (internal x) x_1‖ + rep x) * (g (massCentre m x) ^ 2 * u (internal x) ^ 2)
      congr 3
      --> ⊢ (fun i => U ‖x i‖) = fun x_1 => U ‖massCentre m x + rel (internal x) x_1‖
      funext i
      --> i : Fin 12  ⊢ U ‖x i‖ = U ‖massCentre m x + rel (internal x) i‖
      rw [rel_internal, show massCentre m x = R x from rfl, add_sub_cancel]
    have iG : Integrable G := by
      refine ((Motion.measurePreserving hm).integrable_comp_emb
        (Motion.split hm).toHomeomorph.measurableEmbedding).1 ?_
      --> ⊢ Integrable (G ∘ ⇑(Motion.split hm)) volume
      exact (hp.weight.mul_rapid (tφ.pow 2).rapid).integrable.congr (.of_forall eG)
    have step : ∫ p, G p = ∫ y, ∫ X, G (X, y) := integral_prod_symm G iG
    rw [mean, integral_congr_ae (.of_forall eG), integral_internal hm G, step, ← integral_const_mul]
    --> ⊢ ∫ (y : Config 11) (X : Space), G (X, y) = ∫ (a : Config 11), c * ((∑ i, V ‖rel a i‖ + rep (rel a)) * u a ^ 2)
    refine integral_congr_ae (.of_forall fun y => ?_)
    --> y : Config 11
    --> ⊢ (fun y => ∫ (X : Space), G (X, y)) y = (fun a => c * ((∑ i, V ‖rel a i‖ + rep (rel a)) * u a ^ 2)) y
    have iU (i : Fin 12) : Integrable fun X => U ‖X + rel y i‖ * g X ^ 2 :=
      ((tempered_U hs (A := fun X : Space => X + rel y i) (by fun_prop)).weight.mul_rapid trial_g_sq.rapid).integrable
    have e (X : Space) : G (X, y) = u y ^ 2 * (∑ i, U ‖X + rel y i‖ * g X ^ 2 + rep (rel y) * g X ^ 2) := by
      simp only [G, ← sum_mul]; /-> ⊢ (∑ x, U ‖X + rel y x‖ + rep (rel y)) * (g X ^ 2 * u y ^ 2) = u y ^ 2 * ((∑ x, U ‖X + rel y x‖) * g X ^ 2 + rep (rel y) * g X ^ 2) -/ ring
    simp only [e]
    --> ⊢ ∫ (X : Space), u y ^ 2 * (∑ i, U ‖X + rel y i‖ * g X ^ 2 + rep (rel y) * g X ^ 2) = c * ((∑ i, V ‖rel y i‖ + rep (rel y)) * u y ^ 2)
    rw [integral_const_mul, integral_add (integrable_finsetSum _ fun i _ => iU i) (trial_g_sq.rapid.integrable.const_mul _),
      integral_const_mul, integral_finsetSum _ fun i _ => iU i]
    --> ⊢ u y ^ 2 * ((∑ i, ∫ (a : Space), U ‖a + rel y i‖ * g a ^ 2) + rep (rel y) * ∫ (a : Space), g a ^ 2) = …
    simp only [mean_U hs, ← sum_mul]
    --> ⊢ u y ^ 2 * (((∑ i, V ‖rel y i‖) * ∫ (X : Space), g X ^ 2) + rep (rel y) * ∫ (X : Space), g X ^ 2) = …
    ring
  have i1 := (Motion.rapid (m := m) hu.trial).integrable
  --> i1 : Integrable (internalKinetic m u) volume
  have i2 : Integrable fun y => (∑ i, V ‖rel y i‖ + rep (rel y)) * u y ^ 2 := by
    have t := tempered_W h hw
    --> t : Tempered fun y => ∑ i, V ‖rel y i‖ + rep (rel y)
    exact (t.weight.mul_rapid (hu.pow 2).rapid).integrable
  rw [nφ, eφ, mv, grad_g] at low
  --> low : mb_E * (c * ∫ (y : Config 11), u y ^ 2) ≤ (((3 * cm_kappa * ∫ (X : Space), g X ^ 2) / (2 * ∑ i, m i) * ∫ (y : Config 11), u y ^ 2) + c * ∫ (y : Config 11), internalKinetic m u y + 0 * u y ^ 2) + c * ∫ (y : Config 11), (∑ i, V ‖rel y i‖ + rep (rel y)) * u y ^ 2
  simp only [zero_mul, add_zero] at low
  --> low : … ≤ (… + c * ∫ (y : Config 11), internalKinetic m u y) + …
  rw [integral_add i1 i2]
  --> ⊢ … ≤ (∫ (a : Config 11), internalKinetic m u a) + ∫ (a : Config 11), (∑ i, V ‖rel a i‖ + rep (rel a)) * u a ^ 2
  have s12 : ∑ i : Fin 12, m i = 12 := by simp
  rw [s12] at low
  --> low : … ≤ ((… / (2 * 12) * ∫ (y : Config 11), u y ^ 2) + …) + …
  refine le_of_mul_le_mul_left ?_ cpos
  --> ⊢ c * ((mb_E - cm_kappa / 8) * ∫ (y : Config 11), u y ^ 2) ≤ c * (… + …)
  linarith

theorem bound (h : OneBody.Facts) (hw : PairW.Facts) (hM : Many.Facts) {ψ : Config 12 → ℝ} (hψ : Test ψ) (hP : Pauli 6 ψ) :
    (mb_E - cm_kappa / 8) * ∫ x, ψ x ^ 2 ≤
      ∫ x, (kinetic m ψ x - com ψ x + (∑ i, V ‖x i - R x‖ + rep x) * ψ x ^ 2) := by
  have e (x : Config 12) : rep (rel (internal x)) = rep x := by simp only [rep, rel_internal, sub_sub_sub_cancel_right]
  simpa only [rel_internal, e] using le_internal (tempered_W h hw).weight hψ fun u X hu hψ => slice h hw hM hP u X hu hψ
end Com
end
end

-- Module Lower
def Lower.Facts : Prop :=
  (((0 : ℝ) ≤ Numerics.«lo_B») ∧ (((Numerics.«lo_g» (0 : ℕ)) = (0 : ℝ)) ∧ ((Numerics.«lo_g» Numerics.«lo_cells») = (0 : ℝ)))) ∧
  (∀ «i» : ℕ, «i» < Numerics.«lo_cells» → ((0 : ℝ) ≤ ((Numerics.«lo_P» (Numerics.«lo_g» «i») (Numerics.«lo_g» («i» + (1 : ℕ))) (0 : ℕ)) + (∑ «k» … (the rest restates the numerics in Lean)
section
noncomputable section
namespace Lower
open QM Finset Numerics MeasureTheory Com Pot

def y (x : Config 12) (i : Fin 12) : Space := x i - R x
/-- The directions that keep the centre of mass. -/
def e (a : Fin 12 × Fin 3) : Config 12 := unitOf a.1 a.2 - (1 / 12 : ℝ) • ∑ j, unitOf j a.2

abbrev K1 := E1 (range po_P) po_k (fun p => 1 / po_w p)
abbrev K2 := E2 (range po_P) po_k (fun p => 1 / po_w p)
abbrev Φ1 := E1 T (fun a => po_q a.1 * po_amp a.2 (po_v a.1)) (fun a => 1 / (po_w a.2 + po_v a.1))
abbrev Φ2 := E2 T (fun a => po_q a.1 * po_amp a.2 (po_v a.1)) (fun a => 1 / (po_w a.2 + po_v a.1))

/-- The field. -/
def F (a : Fin 12 × Fin 3) (x : Config 12) : ℝ :=
  -po_al * (∑ j, (x a.1 - x j) a.2 * K1 (x a.1 - x j) - y x a.1 a.2 * Φ1 (y x a.1))

def F' (a : Fin 12 × Fin 3) (x : Config 12) : ℝ :=
  -po_al * (∑ j, (if j = a.1 then 0 else K1 (x a.1 - x j) - 2 * (x a.1 - x j) a.2 ^ 2 * K2 (x a.1 - x j)) -
    11 / 12 * (Φ1 (y x a.1) - 2 * y x a.1 a.2 ^ 2 * Φ2 (y x a.1)))

theorem kin_eq {ψ : Config 12 → ℝ} (hψ : Test ψ) (x : Config 12) :
    ∑ a, po_tau / 2 * pd (e a) ψ x ^ 2 = po_tau * (kinetic m ψ x - com ψ x) := by
  have h (a) : pd (e a) ψ x = pd (unitOf a.1 a.2) ψ x - (1 / 12) * ∑ j, pd (unitOf j a.2) ψ x := by
    simp [pd, e]
  have c (k : Fin 3) : pd (∑ i, unitOf i k) ψ x = ∑ j, pd (unitOf j k) ψ x := by simp [pd]
  have e1 (k : Fin 3) : ∑ i : Fin 12, (pd (unitOf i k) ψ x - (1 / 12) * ∑ j, pd (unitOf j k) ψ x) ^ 2 =
      ∑ i : Fin 12, pd (unitOf i k) ψ x ^ 2 - (∑ j, pd (unitOf j k) ψ x) ^ 2 / 12 := by
    simp only [sub_sq, sum_add_distrib, sum_sub_distrib, ← sum_mul, ← mul_sum]
    --> ⊢ ∑ x_1, pd (unitOf x_1 k) ψ x ^ 2 - (2 * ∑ j, pd (unitOf j k) ψ x) * (1 / 12 * ∑ j, pd (unitOf j k) ψ x) + ∑ x_1, (1 / 12 * ∑ j, pd (unitOf j k) ψ x) ^ 2 = …
    simp
    --> ⊢ ∑ x_1, pd (unitOf x_1 k) ψ x ^ 2 - (2 * ∑ j, pd (unitOf j k) ψ x) * (12⁻¹ * ∑ j, pd (unitOf j k) ψ x) + 12 * (12⁻¹ * ∑ j, pd (unitOf j k) ψ x) ^ 2 = …
    ring
  have e2 : kinetic m ψ x = ∑ k, ∑ i : Fin 12, pd (unitOf i k) ψ x ^ 2 / 2 := by
    rw [kinetic_eq, sum_comm]
    --> ⊢ ∑ i, gradSqOf i ψ x / (2 * m i) = ∑ y, ∑ x_1, pd (unitOf y x_1) ψ x ^ 2 / 2
    exact sum_congr rfl fun i _ => by rw [gradSqOf, ← sum_div]; /-> i : Fin 12;  x✝ : i ∈ univ  ⊢ (∑ k, pd (unitOf i k) ψ x ^ 2) / (2 * m i) = (∑ i_1, pd (unitOf i i_1) ψ x ^ 2) / 2 -/ simp
  rw [e2, com, ← sum_sub_distrib, mul_sum, Fintype.sum_prod_type, sum_comm]
  --> ⊢ ∑ y, ∑ x_1, po_tau / 2 * pd (e (x_1, y)) ψ x ^ 2 = ∑ i, po_tau * (∑ i_1, pd (unitOf i_1 i) ψ x ^ 2 / 2 - pd (∑ i_1, unitOf i_1 i) ψ x ^ 2 / 24)
  refine sum_congr rfl fun k _ => ?_
  --> k : Fin 3;  x✝ : k ∈ univ
  --> ⊢ ∑ x_1, po_tau / 2 * pd (e (x_1, k)) ψ x ^ 2 = po_tau * (∑ i, pd (unitOf i k) ψ x ^ 2 / 2 - pd (∑ i, unitOf i k) ψ x ^ 2 / 24)
  simp only [h, c]
  --> ⊢ ∑ x_1, po_tau / 2 * (pd (unitOf x_1 k) ψ x - 1 / 12 * ∑ x_2, pd (unitOf x_2 k) ψ x) ^ 2 = po_tau * (∑ i, pd (unitOf i k) ψ x ^ 2 / 2 - (∑ x_1, pd (unitOf x_1 k) ψ x) ^ 2 / 24)
  rw [← mul_sum, e1, ← sum_div]
  --> ⊢ po_tau / 2 * (∑ i, pd (unitOf i k) ψ x ^ 2 - (∑ j, pd (unitOf j k) ψ x) ^ 2 / 12) = po_tau * ((∑ i, pd (unitOf i k) ψ x ^ 2) / 2 - …)
  ring

theorem pd_lin {H : Space → ℝ} (dH : Differentiable ℝ H) (L : Config 12 →L[ℝ] Space) (v x : Config 12) :
    pd v (fun x => H (L x)) x = pd (L v) H (L x) := by
  have := ((dH (L x)).hasFDerivAt.comp x L.hasFDerivAt).fderiv
  --> this : fderiv ℝ (H ∘ ⇑L) x = fderiv ℝ H (L x) ∘SL L
  exact congrArg (· v) this

theorem pd_F (a : Fin 12 × Fin 3) (x : Config 12) : pd (e a) (F a) x = F' a x := by
  obtain ⟨i, k⟩ := a
  --> i : Fin 12;  k : Fin 3  ⊢ pd (e (i, k)) (F (i, k)) x = F' (i, k) x
  let p (j : Fin 12) : Config 12 →L[ℝ] Space := .proj j
  let L (j : Fin 12) := p i - p j
  let L' := p i - (1 / 12 : ℝ) • ∑ j, p j
  have he (l : Fin 12) : e (i, k) l = (if l = i then unit k else 0) - (1 / 12 : ℝ) • unit k := by
    have h (j : Fin 12) : (∑ i, unitOf (N := 12) i k) j = unit k := by
      rw [Finset.sum_apply]; simp [unitOf, Pi.single_apply]
    simp only [e, Pi.sub_apply, Pi.smul_apply, h]
    --> ⊢ unitOf i k l - (1 / 12) • unit k = (if l = i then unit k else 0) - (1 / 12) • unit k
    simp [unitOf, Pi.single_apply]
  have hL (j : Fin 12) : L j (e (i, k)) = if j = i then 0 else unit k := by
    change e (i, k) i - e (i, k) j = _
    --> ⊢ e (i, k) i - e (i, k) j = if j = i then 0 else unit k
    rw [he, he]; /-> ⊢ (if i = i then unit k else 0) - (1 / 12) • unit k - ((if j = i then unit k else 0) - (1 / 12) • unit k) = if j = i then 0 else unit k -/ by_cases hj : j = i <;> simp [hj]
  have hL' : L' (e (i, k)) = (11 / 12 : ℝ) • unit k := by
    have : L' (e (i, k)) = e (i, k) i - (1 / 12 : ℝ) • ∑ j, e (i, k) j := by simp [L', p]
    rw [this]
    --> ⊢ e (i, k) i - (1 / 12) • ∑ j, e (i, k) j = (11 / 12) • unit k
    simp only [he, sum_sub_distrib]
    --> ⊢ (if True then unit k else 0) - (1 / 12) • unit k - (1 / 12) • ((∑ x, if x = i then unit k else 0) - ∑ x, (1 / 12) • unit k) = (11 / 12) • unit k
    simp
    --> ⊢ unit k - 12⁻¹ • unit k - 12⁻¹ • (unit k - 12 • 12⁻¹ • unit k) = (11 / 12) • unit k
    module
  have hy (x : Config 12) : y x i = L' x := by simp [y, R_eq, L', p]
  have dK : Differentiable ℝ fun z : Space => z k * K1 z := by unfold K1 E1; /-> ⊢ Differentiable ℝ fun z => z.ofLp k * ∑ j ∈ range po_P, po_k j * (fun p => 1 / po_w p) j * Real.exp (-(fun p => 1 / po_w p) j * ‖z‖ ^ 2) -/ fun_prop
  have dΦ : Differentiable ℝ fun z : Space => z k * Φ1 z := by unfold Φ1 E1; /-> ⊢ Differentiable ℝ fun z => z.ofLp k * ∑ j ∈ T, (fun a => po_q a.1 * po_amp a.2 (po_v a.1)) j * (fun a => 1 / (po_w a.2 + po_v a.1)) j * Real.exp (-(fun a => 1 / (po_w a.2 + po_v a.1)) j * ‖z‖ ^ 2) -/ fun_prop
  have eF : F (i, k) = fun x => -po_al * (∑ j, (fun z : Space => z k * K1 z) (L j x) -
      (fun z : Space => z k * Φ1 z) (L' x)) := by
    funext x
    --> ⊢ F (i, k) x = -po_al * (∑ j, (fun z => z.ofLp k * K1 z) ((L j) x) - (fun z => z.ofLp k * Φ1 z) (L' x))
    simp only [F, hy]
    --> ⊢ -po_al * (∑ x_1, (x i - x x_1).ofLp k * K1 (x i - x x_1) - (L' x).ofLp k * Φ1 (L' x)) = -po_al * (∑ x_1, ((L x_1) x).ofLp k * K1 ((L x_1) x) - (L' x).ofLp k * Φ1 (L' x))
    rfl
  have d1 (j : Fin 12) : DifferentiableAt ℝ (fun x => (fun z : Space => z k * K1 z) (L j x)) x :=
    (dK _).comp x (L j).differentiableAt
  have d2 : DifferentiableAt ℝ (fun x => (fun z : Space => z k * Φ1 z) (L' x)) x :=
    (dΦ _).comp x L'.differentiableAt
  rw [eF, pd_const_mul, pd_sub (.fun_sum fun j _ => d1 j) d2,
    pd_sum _ fun j _ => d1 j, pd_lin dΦ, hL']
  --> ⊢ -po_al * (∑ i_1, pd (e (i, k)) (fun x => (fun z => z.ofLp k * K1 z) ((L i_1) x)) x - pd ((11 / 12) • unit k) (fun z => z.ofLp k * Φ1 z) (L' x)) = F' (i, k) x
  simp only [pd_lin dK, hL, F']
  --> ⊢ -po_al * (∑ x_1, pd (if x_1 = i then 0 else unit k) (fun z => z.ofLp k * K1 z) ((L x_1) x) - …) = -po_al * ((∑ x_1, if x_1 = i then 0 else K1 (x i - x x_1) - 2 * (x i - x x_1).ofLp k ^ 2 * K2 (x i - x x_1)) - 11 / 12 * (Φ1 (y x i) - 2 * (y x i).ofLp k ^ 2 * Φ2 (y x i)))
  congr 2
  --> ⊢ … = ∑ x_1, …
  · refine sum_congr rfl fun j _ => ?_
    --> j : Fin 12;  x✝ : j ∈ univ
    --> ⊢ pd (if j = i then 0 else unit k) (fun z => z.ofLp k * K1 z) ((L j) x) = if j = i then 0 else K1 (x i - x j) - 2 * (x i - x j).ofLp k ^ 2 * K2 (x i - x j)
    split
    --> h✝ : j = i  ⊢ pd 0 (fun z => z.ofLp k * K1 z) ((L j) x) = 0
    · simp [pd]
    --> h✝ : ¬j = i  ⊢ pd (unit k) (fun z => z.ofLp k * K1 z) ((L j) x) = …
    · exact pd_E1 _ _ _ k _
  --> ⊢ pd ((11 / 12) • unit k) (fun z => z.ofLp k * Φ1 z) (L' x) = 11 / 12 * (Φ1 (y x i) - 2 * (y x i).ofLp k ^ 2 * Φ2 (y x i))
  · have : pd ((11 / 12 : ℝ) • unit k) (fun z : Space => z k * Φ1 z) (L' x) =
        11 / 12 * pd (unit k) (fun z : Space => z k * Φ1 z) (L' x) := by simp [pd]
    rw [this, pd_E1, hy]

theorem tempered_y (i : Fin 12) : Tempered fun x : Config 12 => y x i := by
  unfold y
  --> ⊢ Tempered fun x => x i - R x
  simp only [R_eq]
  --> ⊢ Tempered fun x => x i - (1 / 12) • ∑ i, x i
  fun_prop

theorem weak (h : Pot.Facts) (a : Fin 12 × Fin 3) : WeakDeriv (e a) (F a) (F' a) := by
  have hF : Tempered (F a) := by
    have t1 (j : Fin 12) := (tempered_E (t := range po_P) (c := po_k) (sK h)
      (A := fun x : Config 12 => x a.1 - x j) (by fun_prop)).2.1
    --> t1 : ∀ (j : Fin 12), Tempered fun x => E1 (range po_P) po_k (fun j => 1 / po_w j) (x a.1 - x j)
    have t2 := (tempered_E (t := T) (c := fun a => po_q a.1 * po_amp a.2 (po_v a.1)) (sΦ h) (tempered_y a.1)).2.1
    --> t2 : Tempered fun x => E1 T (fun a => po_q a.1 * po_amp a.2 (po_v a.1)) (fun j => 1 / (po_w j.2 + po_v j.1)) (y x a.1)
    have t3 : Tempered fun x : Config 12 => y x a.1 a.2 := by
      have := tempered_y a.1
      --> this : Tempered fun x => y x a.1
      fun_prop
    unfold F
    --> ⊢ Tempered fun x => -po_al * (∑ j, (x a.1 - x j).ofLp a.2 * K1 (x a.1 - x j) - (y x a.1).ofLp a.2 * Φ1 (y x a.1))
    fun_prop
  rw [← show pd (e a) (F a) = F' a from funext (pd_F a)]
  --> ⊢ WeakDeriv (e a) (F a) (pd (e a) (F a))
  exact hF.weakDeriv _

theorem weight_field (h : Pot.Facts) : Weight fun x => ∑ a, F' a x - W (y x) / 2 := by
  have t1 (i j : Fin 12) := (tempered_E (t := range po_P) (c := po_k) (sK h)
    (A := fun x : Config 12 => x i - x j) (by fun_prop)).1
  --> t1 : ∀ (i j : Fin 12), Tempered fun x => E0 (range po_P) po_k (fun j => 1 / po_w j) (x i - x j)
  have t2 (i : Fin 12) := (tempered_E (t := T) (c := fun a => po_q a.1 * po_amp a.2 (po_v a.1)) (sΦ h) (tempered_y i)).1
  --> t2 : ∀ (i : Fin 12), Tempered fun x => E0 T (fun a => po_q a.1 * po_amp a.2 (po_v a.1)) (fun j => 1 / (po_w j.2 + po_v j.1)) (y x i)
  have hy (x : Config 12) (i j : Fin 12) : y x i - y x j = x i - x j := by simp [y]
  have tW : Tempered fun x => W (y x) := by
    simp only [W, hy, K, Φ]
    --> ⊢ Tempered fun x => 2 * ∑ x_1, ∑ j < x_1, E0 (range po_P) po_k (fun p => 1 / po_w p) (x x_1 - x j) - 2 * ∑ i, E0 T (fun a => po_q a.1 * po_amp a.2 (po_v a.1)) (fun a => 1 / (po_w a.2 + po_v a.1)) (y x i) + 2 * po_C
    fun_prop
  have := tW.weight
  --> this : Weight fun x => W (y x)
  have h1 : Weight fun x => ∑ a, F' a x := .sum _ fun a _ => (weak h a).weight'
  fun_prop

theorem plasmon (h : Pot.Facts) {ψ : Config 12 → ℝ} (hψ : Test ψ) :
    ∫ x, (∑ a, F' a x - W (y x) / 2) * ψ x ^ 2 ≤ ∫ x, po_tau * (kinetic m ψ x - com ψ x) := by
  have hW := weight_field h
  --> hW : Weight fun x => ∑ a, F' a x - W (y x) / 2
  refine (barta hψ (weak h) (w := fun _ _ => po_tau / 2) (fun k => .const _) hW (.of_forall fun x =>
    ⟨fun k => ⟨by have := h.2.2.1.1; positivity, fun h0 => absurd h0 (by have := h.2.2.1.1; positivity)⟩, ?_⟩)).trans_eq
      (integral_congr_ae (.of_forall (kin_eq hψ)))
  --> x : Config 12  ⊢ ∑ a, F' a x - W (y x) / 2 ≤ ∑ k, (F' k x - F k x ^ 2 / (po_tau / 2))
  rw [sum_sub_distrib]
  --> ⊢ ∑ a, F' a x - W (y x) / 2 ≤ ∑ x_1, F' x_1 x - ∑ x_1, F x_1 x ^ 2 / (po_tau / 2)
  refine sub_le_sub_left ?_ _
  --> ⊢ ∑ x_1, F x_1 x ^ 2 / (po_tau / 2) ≤ W (y x) / 2
  have hτ := h.2.2.1.1
  --> hτ : 0 < po_tau
  have hF (i : Fin 12) (k : Fin 3) : F (i, k) x = po_al / 2 * pd (unit k) (f (y x)) (y x i) := by
    have hy (j : Fin 12) : y x i - y x j = x i - x j := by simp [y]
    rw [pd_f]
    --> ⊢ F (i, k) x = po_al / 2 * (-2 * (∑ j, (y x i - y x j).ofLp k * E1 (range po_P) po_k (fun p => 1 / po_w p) (y x i - y x j) - (y x i).ofLp k * E1 T (fun a => po_q a.1 * po_amp a.2 (po_v a.1)) (fun a => 1 / (po_w a.2 + po_v a.1)) (y x i)))
    simp only [hy, F]
    --> ⊢ -po_al * (∑ x_1, (x i - x x_1).ofLp k * K1 (x i - x x_1) - (y x i).ofLp k * Φ1 (y x i)) = po_al / 2 * (-2 * (∑ x_1, (x i - x x_1).ofLp k * E1 (range po_P) po_k (fun p => 1 / po_w p) (x i - x x_1) - …))
    ring
  have e : ∑ a, F a x ^ 2 / (po_tau / 2) = po_al ^ 2 / (2 * po_tau) * ∑ i, gradSq (f (y x)) (y x i) := by
    rw [Fintype.sum_prod_type, mul_sum]
    --> ⊢ ∑ x_1, ∑ y, F (x_1, y) x ^ 2 / (po_tau / 2) = ∑ i, po_al ^ 2 / (2 * po_tau) * gradSq (f (y x)) (y x i)
    refine sum_congr rfl fun i _ => ?_
    --> i : Fin 12;  x✝ : i ∈ univ
    --> ⊢ ∑ y, F (i, y) x ^ 2 / (po_tau / 2) = po_al ^ 2 / (2 * po_tau) * gradSq (f (y x)) (y x i)
    rw [gradSq, mul_sum]
    --> ⊢ ∑ y, F (i, y) x ^ 2 / (po_tau / 2) = ∑ i_1, po_al ^ 2 / (2 * po_tau) * pd (unit i_1) (f (y x)) (y x i) ^ 2
    refine sum_congr rfl fun k _ => ?_
    --> k : Fin 3;  x✝ : k ∈ univ
    --> ⊢ F (i, k) x ^ 2 / (po_tau / 2) = po_al ^ 2 / (2 * po_tau) * pd (unit k) (f (y x)) (y x i) ^ 2
    rw [hF]
    --> ⊢ (po_al / 2 * pd (unit k) (f (y x)) (y x i)) ^ 2 / (po_tau / 2) = …
    field_simp
  have b : ∑ i, gradSq (f (y x)) (y x i) ≤ 12 * (W (y x) * mm) :=
    (sum_le_sum fun i _ => gradient h (y x) (y x i)).trans_eq (by simp)
  have hW0 := (lipschitz h (y x) 0 0).1
  --> hW0 : 0 ≤ W (y x)
  have hm : po_al ^ 2 * (12 * mm) ≤ po_tau := by
    refine le_of_eq_of_le ?_ h.2.2.1.2.2.2
    --> ⊢ po_al ^ 2 * (12 * mm) = po_al ^ 2 * (24 * ∑ p ∈ range po_P, po_k p / po_w p)
    rw [mm, ← mul_sum]; /-> ⊢ po_al ^ 2 * (12 * (2 * ∑ i ∈ range po_P, po_k i / po_w i)) = … -/ ring
  rw [e]
  --> ⊢ po_al ^ 2 / (2 * po_tau) * ∑ i, gradSq (f (y x)) (y x i) ≤ W (y x) / 2
  have hpos : 0 ≤ po_al ^ 2 / (2 * po_tau) := by positivity
  refine (mul_le_mul_of_nonneg_left b hpos).trans ?_
  --> ⊢ po_al ^ 2 / (2 * po_tau) * (12 * (W (y x) * mm)) ≤ W (y x) / 2
  rw [div_mul_eq_mul_div, div_le_div_iff₀ (by positivity) (by norm_num)]
  --> ⊢ po_al ^ 2 * (12 * (W (y x) * mm)) * 2 ≤ W (y x) * (2 * po_tau)
  nlinarith [mul_le_mul_of_nonneg_left hm hW0]

/-! ## The two radial inequalities -/
theorem exp_tail {t r : ℝ} (ht : 0 < t) (hr : 0 < r) : Real.exp (-t * r ^ 2) ≤ 2 / t ^ 2 / r ^ 4 := by
  have q := Real.quadratic_le_exp_of_nonneg (x := t * r ^ 2) (by positivity)
  --> q : 1 + t * r ^ 2 + (t * r ^ 2) ^ 2 / 2 ≤ Real.exp (t * r ^ 2)
  rw [neg_mul, Real.exp_neg, inv_le_comm₀ (Real.exp_pos _) (by positivity)]
  --> ⊢ (2 / t ^ 2 / r ^ 4)⁻¹ ≤ Real.exp (t * r ^ 2)
  refine le_trans (le_of_eq ?_) (le_trans (le_add_of_nonneg_left (show 0 ≤ 1 + t * r ^ 2 by positivity)) q)
  --> ⊢ (2 / t ^ 2 / r ^ 4)⁻¹ = (t * r ^ 2) ^ 2 / 2
  field_simp

theorem pair (h : Pot.Facts) (hw : PairW.Facts) (hl : Facts) {z : Space} (hz : z ≠ 0) :
    K z + 2 * po_al * (3 * K1 z - 2 * ‖z‖ ^ 2 * K2 z) + (1 - po_tau) * PairW.w ‖z‖ ≤ 1 / ‖z‖ := by
  have hr := norm_pos_iff.2 hz
  --> hr : 0 < ‖z‖
  have hp (p) (hp : p < po_P) : 0 < 1 / po_w p := one_div_pos.2 (h.1 p hp).2
  obtain ⟨hk, hv, ⟨hτ0, hτ1, hal, -⟩, -⟩ := h
  --> hk : ∀ p < po_P, 0 ≤ po_k p ∧ 0 < po_w p;  hv : ∀ i < po_Q, 0 < po_v i;  hτ0 : 0 < po_tau
  --> hτ1 : po_tau < 1;  hal : 0 ≤ po_al
  have hs := hw.1.2.1
  --> hs : ∀ l < pw_J, 0 < pw_s l
  obtain ⟨-, -, ⟨g0, gm⟩, check, tail, -⟩ := hl
  --> g0 : po_g 0 = 0;  gm : 0 < po_g po_cells
  --> check : ∀ i < po_cells, 0 ≤ po_D (po_g i) (po_g (i + 1)) 0 + ∑ k ∈ range po_deg, min 0 (po_D (po_g i) (po_g (i + 1)) (k + 1))
  --> tail : 2 * ∑ p ∈ range po_P, po_k p * (1 + 6 * po_al / po_w p) * po_w p ^ 2 + 2 * ∑ l ∈ range pw_J, |pw_w l| / pw_s l ^ 2 ≤ po_g po_cells ^ 3
  have e : 1 / ‖z‖ - (K z + 2 * po_al * (3 * K1 z - 2 * ‖z‖ ^ 2 * K2 z) + (1 - po_tau) * PairW.w ‖z‖) =
      1 / ‖z‖ + ∑ p ∈ range po_P,
      (-po_k p * (1 + 6 * po_al / po_w p) * Real.exp (-(1 / po_w p) * ‖z‖ ^ 2) +
      4 * po_al * po_k p / po_w p ^ 2 * ‖z‖ ^ 2 * Real.exp (-(1 / po_w p) * ‖z‖ ^ 2)) +
      ∑ l ∈ range pw_J, -(1 - po_tau) * pw_w l * Real.exp (-pw_s l * ‖z‖ ^ 2) := by
    have e1 : K z + 2 * po_al * (3 * K1 z - 2 * ‖z‖ ^ 2 * K2 z) = -∑ p ∈ range po_P,
        (-po_k p * (1 + 6 * po_al / po_w p) * Real.exp (-(1 / po_w p) * ‖z‖ ^ 2) +
        4 * po_al * po_k p / po_w p ^ 2 * ‖z‖ ^ 2 * Real.exp (-(1 / po_w p) * ‖z‖ ^ 2)) := by
      simp only [K, K1, K2, E0, E1, E2, mul_sum, ← sum_sub_distrib, ← sum_add_distrib]
      --> ⊢ ∑ x ∈ range po_P, (po_k x * Real.exp (-(1 / po_w x) * ‖z‖ ^ 2) + 2 * po_al * (3 * (po_k x * (1 / po_w x) * Real.exp (-(1 / po_w x) * ‖z‖ ^ 2)) - 2 * ‖z‖ ^ 2 * (po_k x * (1 / po_w x) ^ 2 * Real.exp (-(1 / po_w x) * ‖z‖ ^ 2)))) = …
      rw [← sum_neg_distrib]
      --> ⊢ … = ∑ x ∈ range po_P, -(-po_k x * (1 + 6 * po_al / po_w x) * Real.exp (-(1 / po_w x) * ‖z‖ ^ 2) + 4 * po_al * po_k x / po_w x ^ 2 * ‖z‖ ^ 2 * Real.exp (-(1 / po_w x) * ‖z‖ ^ 2))
      exact sum_congr rfl fun p _ => by ring
    have e2 : (1 - po_tau) * PairW.w ‖z‖ = -∑ l ∈ range pw_J, -(1 - po_tau) * pw_w l * Real.exp (-pw_s l * ‖z‖ ^ 2) := by
      rw [PairW.w, mul_sum, ← sum_neg_distrib]
      --> ⊢ ∑ i ∈ range pw_J, (1 - po_tau) * (pw_w i * Real.exp (-pw_s i * ‖z‖ ^ 2)) = ∑ x ∈ range pw_J, -(-(1 - po_tau) * pw_w x * Real.exp (-pw_s x * ‖z‖ ^ 2))
      exact sum_congr rfl fun l _ => by ring
    rw [e1, e2]; /-> ⊢ 1 / ‖z‖ - (-… + -…) = 1 / ‖z‖ + ∑ p ∈ range po_P, (-po_k p * (1 + 6 * po_al / po_w p) * Real.exp (-(1 / po_w p) * ‖z‖ ^ 2) + 4 * po_al * po_k p / po_w p ^ 2 * ‖z‖ ^ 2 * Real.exp (-(1 / po_w p) * ‖z‖ ^ 2)) + ∑ l ∈ range pw_J, -(1 - po_tau) * pw_w l * Real.exp (-pw_s l * ‖z‖ ^ 2) -/ ring
  rw [← sub_nonneg, e]
  --> ⊢ 0 ≤ 1 / ‖z‖ + ∑ p ∈ range po_P, (-po_k p * (1 + 6 * po_al / po_w p) * Real.exp (-(1 / po_w p) * ‖z‖ ^ 2) + 4 * po_al * po_k p / po_w p ^ 2 * ‖z‖ ^ 2 * Real.exp (-(1 / po_w p) * ‖z‖ ^ 2)) + ∑ l ∈ range pw_J, -(1 - po_tau) * pw_w l * Real.exp (-pw_s l * ‖z‖ ^ 2)
  by_cases hR : ‖z‖ ≤ po_g po_cells
  --> hR : ‖z‖ ≤ po_g po_cells
  · have m : Minorant (po_g 0) po_deg _ po_D := ((minorant_poles 0 1 (by simp)).add
      (.sum fun p hp' => (minorant_gaussian (-po_k p * (1 + 6 * po_al / po_w p)) (hp p hp').le).add
        (minorant_shell (4 * po_al * po_k p / po_w p ^ 2) (hp p hp')))).add
      (.sum (J := pw_J) fun l hl => minorant_gaussian (-(1 - po_tau) * pw_w l) (hs l hl).le)
    --> m : Minorant (po_g 0) po_deg (fun x => 0 / x ^ 2 + 1 / x + ∑ j ∈ range po_P, (-po_k j * (1 + 6 * po_al / po_w j) * Real.exp (-(1 / po_w j) * x ^ 2) + 4 * po_al * po_k j / po_w j ^ 2 * x ^ 2 * Real.exp (-(1 / po_w j) * x ^ 2)) + ∑ j ∈ range pw_J, -(1 - po_tau) * pw_w j * Real.exp (-pw_s j * x ^ 2)) po_D
    have := m.le check (by decide) g0.ge hr (g0.trans_le hr.le) (.inr hR)
    --> this : 0 ≤ 0 / ‖z‖ ^ 2 + 1 / ‖z‖ + ∑ j ∈ range po_P, (-po_k j * (1 + 6 * po_al / po_w j) * Real.exp (-(1 / po_w j) * ‖z‖ ^ 2) + 4 * po_al * po_k j / po_w j ^ 2 * ‖z‖ ^ 2 * Real.exp (-(1 / po_w j) * ‖z‖ ^ 2)) + ∑ j ∈ range pw_J, -(1 - po_tau) * pw_w j * Real.exp (-pw_s j * ‖z‖ ^ 2)
    simpa only [zero_div, zero_add] using this
  --> hR : ¬‖z‖ ≤ po_g po_cells
  · push Not at hR
    --> hR : po_g po_cells < ‖z‖
    have h3 : po_g po_cells ^ 3 ≤ ‖z‖ ^ 3 := pow_le_pow_left₀ gm.le hR.le 3
    have b1 : ∑ p ∈ range po_P, -(2 * (po_k p * (1 + 6 * po_al / po_w p) * po_w p ^ 2) / ‖z‖ ^ 4) ≤ ∑ p ∈ range po_P,
        (-po_k p * (1 + 6 * po_al / po_w p) * Real.exp (-(1 / po_w p) * ‖z‖ ^ 2) +
        4 * po_al * po_k p / po_w p ^ 2 * ‖z‖ ^ 2 * Real.exp (-(1 / po_w p) * ‖z‖ ^ 2)) := by
      refine sum_le_sum fun p hp' => ?_
      --> p : ℕ;  hp' : p ∈ range po_P
      --> ⊢ -(2 * (po_k p * (1 + 6 * po_al / po_w p) * po_w p ^ 2) / ‖z‖ ^ 4) ≤ -po_k p * (1 + 6 * po_al / po_w p) * Real.exp (-(1 / po_w p) * ‖z‖ ^ 2) + 4 * po_al * po_k p / po_w p ^ 2 * ‖z‖ ^ 2 * Real.exp (-(1 / po_w p) * ‖z‖ ^ 2)
      obtain ⟨hk, hw⟩ := hk p (mem_range.1 hp')
      --> hk : 0 ≤ po_k p;  hw : 0 < po_w p
      have q := exp_tail (hp p (mem_range.1 hp')) hr
      --> q : Real.exp (-(1 / po_w p) * ‖z‖ ^ 2) ≤ 2 / (1 / po_w p) ^ 2 / ‖z‖ ^ 4
      have p1 : 0 ≤ po_k p * (1 + 6 * po_al / po_w p) := by positivity
      have p2 : 0 ≤ 4 * po_al * po_k p / po_w p ^ 2 * ‖z‖ ^ 2 * Real.exp (-(1 / po_w p) * ‖z‖ ^ 2) := by positivity
      have := mul_le_mul_of_nonneg_left q p1
      --> this : po_k p * (1 + 6 * po_al / po_w p) * Real.exp (-(1 / po_w p) * ‖z‖ ^ 2) ≤ po_k p * (1 + 6 * po_al / po_w p) * (2 / (1 / po_w p) ^ 2 / ‖z‖ ^ 4)
      have e : 2 * (po_k p * (1 + 6 * po_al / po_w p) * po_w p ^ 2) / ‖z‖ ^ 4 =
        po_k p * (1 + 6 * po_al / po_w p) * (2 / (1 / po_w p) ^ 2 / ‖z‖ ^ 4) := by field_simp
      rw [e]
      --> ⊢ -(po_k p * (1 + 6 * po_al / po_w p) * (2 / (1 / po_w p) ^ 2 / ‖z‖ ^ 4)) ≤ …
      linarith
    have b2 : ∑ l ∈ range pw_J, -(2 * (|pw_w l| / pw_s l ^ 2) / ‖z‖ ^ 4) ≤
        ∑ l ∈ range pw_J, -(1 - po_tau) * pw_w l * Real.exp (-pw_s l * ‖z‖ ^ 2) := by
      refine sum_le_sum fun l hl => ?_
      --> l : ℕ;  hl : l ∈ range pw_J
      --> ⊢ -(2 * (|pw_w l| / pw_s l ^ 2) / ‖z‖ ^ 4) ≤ -(1 - po_tau) * pw_w l * Real.exp (-pw_s l * ‖z‖ ^ 2)
      have q := exp_tail (hs l (mem_range.1 hl)) hr
      --> q : Real.exp (-pw_s l * ‖z‖ ^ 2) ≤ 2 / pw_s l ^ 2 / ‖z‖ ^ 4
      have x0 := Real.exp_pos (-pw_s l * ‖z‖ ^ 2)
      --> x0 : 0 < Real.exp (-pw_s l * ‖z‖ ^ 2)
      have h1 : (1 - po_tau) * pw_w l ≤ |pw_w l| := by
        have := le_abs_self (pw_w l)
        --> this : pw_w l ≤ |pw_w l|
        have := abs_nonneg (pw_w l)
        --> this : 0 ≤ |pw_w l|
        nlinarith
      have h2 := mul_le_mul_of_nonneg_right h1 x0.le
      --> h2 : (1 - po_tau) * pw_w l * Real.exp (-pw_s l * ‖z‖ ^ 2) ≤ |pw_w l| * Real.exp (-pw_s l * ‖z‖ ^ 2)
      have h4 := mul_le_mul_of_nonneg_left q (abs_nonneg (pw_w l))
      --> h4 : |pw_w l| * Real.exp (-pw_s l * ‖z‖ ^ 2) ≤ |pw_w l| * (2 / pw_s l ^ 2 / ‖z‖ ^ 4)
      have e : 2 * (|pw_w l| / pw_s l ^ 2) / ‖z‖ ^ 4 = |pw_w l| * (2 / pw_s l ^ 2 / ‖z‖ ^ 4) := by ring
      rw [e]
      --> ⊢ -(|pw_w l| * (2 / pw_s l ^ 2 / ‖z‖ ^ 4)) ≤ -(1 - po_tau) * pw_w l * Real.exp (-pw_s l * ‖z‖ ^ 2)
      linarith
    refine le_trans ?_ (add_le_add (add_le_add le_rfl b1) b2)
    --> ⊢ 0 ≤ 1 / ‖z‖ + ∑ p ∈ range po_P, -(2 * (po_k p * (1 + 6 * po_al / po_w p) * po_w p ^ 2) / ‖z‖ ^ 4) + ∑ l ∈ range pw_J, -(2 * (|pw_w l| / pw_s l ^ 2) / ‖z‖ ^ 4)
    rw [sum_neg_distrib, ← sum_div, ← mul_sum, sum_neg_distrib, ← sum_div, ← mul_sum, ← sub_eq_add_neg,
      ← sub_eq_add_neg, sub_sub, ← add_div, sub_nonneg, div_le_div_iff₀ (by positivity) hr]
    --> ⊢ (2 * ∑ i ∈ range po_P, po_k i * (1 + 6 * po_al / po_w i) * po_w i ^ 2 + 2 * ∑ i ∈ range pw_J, |pw_w i| / pw_s i ^ 2) * ‖z‖ ≤ 1 * ‖z‖ ^ 4
    nlinarith [tail.trans h3]

theorem single (hO : OneBody.Facts) (hp : Pot.Facts) (h : Facts) {z : Space} (hz : z ≠ 0) :
    (1 - po_tau) * V ‖z‖ ≤ 0.023 ^ 2 / 2 * ‖z‖ ^ 2 + Φ z + 11 / 12 * po_al * (3 * Φ1 z - 2 * ‖z‖ ^ 2 * Φ2 z) := by
  have hr := norm_pos_iff.2 hz
  --> hr : 0 < ‖z‖
  have hκ : 0 < cm_kappa := by norm_num [cm_kappa]
  have s (i) (hi : i < po_Q) (p) (hp' : p < po_P) : 0 < 1 / (po_w p + po_v i) := by
    have := (hp.1 p hp').2
    --> this : 0 < po_w p
    have := hp.2.1 i hi
    --> this : 0 < po_v i
    positivity
  have hc (j) (hj : j < ob_J) : 0 ≤ cm_s j := by have := hO.2.1 j hj; unfold cm_s; /-> this : 0 ≤ ob_s j  ⊢ 0 ≤ 2 * cm_kappa * ob_s j / (2 * cm_kappa + ob_s j) -/ positivity
  obtain ⟨⟨hB, g0, gm⟩, check, -⟩ := h
  --> hB : 0 ≤ lo_B;  g0 : lo_g 0 = 0;  gm : lo_g lo_cells = 0
  --> check : ∀ i < lo_cells, 0 ≤ lo_P (lo_g i) (lo_g (i + 1)) 0 + ∑ k ∈ range lo_deg, min 0 (lo_P (lo_g i) (lo_g (i + 1)) (k + 1))
  have m : Minorant (lo_g 0) lo_deg _ lo_P := (((OneBody.minorant_sq lo_B hB).add
    (minorant_gaussian (-(1 - po_tau) * ob_A * 3 / (4 * cm_kappa)) le_rfl)).add
    (.sum (J := po_Q) fun i hi => .sum (J := po_P) fun p hp' =>
      (minorant_gaussian (po_q i * po_amp p (po_v i) * (1 + 11 / 4 * po_al * (1 / (po_w p + po_v i)))) (s i hi p hp').le).add
      (minorant_shell (-(11 / 6) * po_al * (po_q i * po_amp p (po_v i)) * (1 / (po_w p + po_v i)) ^ 2) (s i hi p hp')))).add
    (.sum (J := ob_J) fun j hj => minorant_gaussian (-(1 - po_tau) * cm_c j) (hc j hj))
  have := m.le check (by decide) g0.ge hr (g0.trans_le hr.le) (.inl gm)
  rw [← sub_nonneg]
  --> ⊢ 0 ≤ 23e-3 ^ 2 / 2 * ‖z‖ ^ 2 + Φ z + 11 / 12 * po_al * (3 * Φ1 z - 2 * ‖z‖ ^ 2 * Φ2 z) - (1 - po_tau) * V ‖z‖
  refine this.trans_eq ?_
  have e1 : ∑ i ∈ range po_Q, ∑ p ∈ range po_P,
      (po_q i * po_amp p (po_v i) * (1 + 11 / 4 * po_al * (1 / (po_w p + po_v i))) * Real.exp (-(1 / (po_w p + po_v i)) * ‖z‖ ^ 2) +
      -(11 / 6) * po_al * (po_q i * po_amp p (po_v i)) * (1 / (po_w p + po_v i)) ^ 2 * ‖z‖ ^ 2 * Real.exp (-(1 / (po_w p + po_v i)) * ‖z‖ ^ 2)) =
      Φ z + 11 / 12 * po_al * (3 * Φ1 z - 2 * ‖z‖ ^ 2 * Φ2 z) := by
    simp only [Φ, Φ1, Φ2, E0, E1, E2, mul_sum, ← sum_sub_distrib, ← sum_add_distrib, T]
    --> ⊢ … = ∑ x ∈ range po_Q ×ˢ range po_P, (po_q x.1 * po_amp x.2 (po_v x.1) * Real.exp (-(1 / (po_w x.2 + po_v x.1)) * ‖z‖ ^ 2) + 11 / 12 * po_al * (3 * (po_q x.1 * po_amp x.2 (po_v x.1) * (1 / (po_w x.2 + po_v x.1)) * Real.exp (-(1 / (po_w x.2 + po_v x.1)) * ‖z‖ ^ 2)) - 2 * ‖z‖ ^ 2 * (po_q x.1 * po_amp x.2 (po_v x.1) * (1 / (po_w x.2 + po_v x.1)) ^ 2 * Real.exp (-(1 / (po_w x.2 + po_v x.1)) * ‖z‖ ^ 2))))
    rw [sum_product]
    exact sum_congr rfl fun i _ => sum_congr rfl fun p _ => by ring
  have e2 : ∑ j ∈ range ob_J, -(1 - po_tau) * cm_c j * Real.exp (-cm_s j * ‖z‖ ^ 2) =
      -(1 - po_tau) * ∑ j ∈ range ob_J, cm_c j * Real.exp (-cm_s j * ‖z‖ ^ 2) := by
    rw [mul_sum]; /-> ⊢ … = ∑ i ∈ range ob_J, -(1 - po_tau) * (cm_c i * Real.exp (-cm_s i * ‖z‖ ^ 2)) -/ exact sum_congr rfl fun j _ => by ring
  rw [e1, e2, V, lo_B]
  --> ⊢ (23e-3 ^ 2 / 2 - (1 - po_tau) * ob_A) * ‖z‖ ^ 2 + -(1 - po_tau) * ob_A * 3 / (4 * cm_kappa) * Real.exp (-0 * ‖z‖ ^ 2) + (Φ z + …) + -(1 - po_tau) * ∑ j ∈ range ob_J, cm_c j * Real.exp (-cm_s j * ‖z‖ ^ 2) = 23e-3 ^ 2 / 2 * ‖z‖ ^ 2 + Φ z + 11 / 12 * po_al * (3 * Φ1 z - 2 * ‖z‖ ^ 2 * Φ2 z) - (1 - po_tau) * (ob_A * (‖z‖ ^ 2 + 3 / (4 * cm_kappa)) + ∑ j ∈ range ob_J, cm_c j * Real.exp (-cm_s j * ‖z‖ ^ 2))
  simp
  --> ⊢ … + (po_tau - 1) * ob_A * 3 / (4 * cm_kappa) + … + (po_tau - 1) * ∑ x ∈ range ob_J, cm_c x * Real.exp (-(cm_s x * ‖z‖ ^ 2)) = … - (1 - po_tau) * (… + ∑ x ∈ range ob_J, cm_c x * Real.exp (-(cm_s x * ‖z‖ ^ 2)))
  ring

theorem single' (hO : OneBody.Facts) (hp : Pot.Facts) (h : Facts) (z : Space) :
    (1 - po_tau) * V ‖z‖ ≤ 0.023 ^ 2 / 2 * ‖z‖ ^ 2 + Φ z + 11 / 12 * po_al * (3 * Φ1 z - 2 * ‖z‖ ^ 2 * Φ2 z) := by
  have c1 : Continuous fun z : Space => (1 - po_tau) * V ‖z‖ := by unfold V; /-> ⊢ Continuous fun z => (1 - po_tau) * (ob_A * (‖z‖ ^ 2 + 3 / (4 * cm_kappa)) + ∑ j ∈ range ob_J, cm_c j * Real.exp (-cm_s j * ‖z‖ ^ 2)) -/ fun_prop
  have c2 : Continuous fun z : Space =>
      0.023 ^ 2 / 2 * ‖z‖ ^ 2 + Φ z + 11 / 12 * po_al * (3 * Φ1 z - 2 * ‖z‖ ^ 2 * Φ2 z) := by
    unfold Φ Φ1 Φ2 E0 E1 E2; fun_prop
  have := closure_minimal (s := {(0 : Space)}ᶜ) (fun z hz => single hO hp h hz) (isClosed_le c1 c2)
  --> this : closure {0}ᶜ ⊆ fun z => Real.le✝ ((1 - po_tau) * V ‖z‖) (23e-3 ^ 2 / 2 * ‖z‖ ^ 2 + Φ z + 11 / 12 * po_al * (3 * Φ1 z - 2 * ‖z‖ ^ 2 * Φ2 z))
  exact this ((dense_compl_singleton (0 : Space)) z)

theorem pointwise (hO : OneBody.Facts) (hw : PairW.Facts) (hp : Pot.Facts) (h : Facts) :
    ∀ᵐ x : Config 12, (1 - po_tau) * (∑ i, V ‖x i - R x‖ + rep x) + 6 * 0.023 ^ 2 * ‖R x‖ ^ 2 - po_C ≤
      ∑ a, F' a x - W (y x) / 2 +
        ((molecule 12 6 []).perturb (trap ![0.023, 0.023, 0.023])).potential x := by
  filter_upwards [ae_distinct] with x hx
  --> x : Config 12;  hx : ∀ (i j : Fin 12), i ≠ j → x i ≠ x j
  have p1 : ∑ i, ∑ j ∈ Iio i, (K (x i - x j) + 2 * po_al * (3 * K1 (x i - x j) - 2 * ‖x i - x j‖ ^ 2 * K2 (x i - x j)) +
      (1 - po_tau) * PairW.w ‖x i - x j‖) ≤ ∑ i, ∑ j ∈ Iio i, 1 / ‖x i - x j‖ :=
    sum_le_sum fun i _ => sum_le_sum fun j hj => pair hp hw h (sub_ne_zero.2 (hx i j (mem_Iio.1 hj).ne'))
  have p2 := sum_le_sum fun i (_ : i ∈ univ) => single' hO hp h (y x i)
  --> p2 : ∑ i, (1 - po_tau) * V ‖y x i‖ ≤ ∑ i, (23e-3 ^ 2 / 2 * ‖y x i‖ ^ 2 + Φ (y x i) + 11 / 12 * po_al * (3 * Φ1 (y x i) - 2 * ‖y x i‖ ^ 2 * Φ2 (y x i)))
  have t : trap ![0.023, 0.023, 0.023] x = ∑ i, 0.023 ^ 2 / 2 * ‖y x i‖ ^ 2 + 6 * 0.023 ^ 2 * ‖R x‖ ^ 2 := by
    have hR (k : Fin 3) : ∑ i, x i k = 12 * R x k := by rw [R_eq]; /-> ⊢ ∑ i, (x i).ofLp k = 12 * ((1 / 12) • ∑ i, x i).ofLp k -/ simp
    have e (k : Fin 3) : ∑ i, (0.023 * x i k) ^ 2 / 2 =
        ∑ i, 0.023 ^ 2 / 2 * (y x i k) ^ 2 + 6 * 0.023 ^ 2 * R x k ^ 2 := by
      have h2 : ∑ i, 0.023 ^ 2 / 2 * (y x i k) ^ 2 = ∑ i, (0.023 * x i k) ^ 2 / 2 -
          0.023 ^ 2 * R x k * ∑ i, x i k + 6 * 0.023 ^ 2 * R x k ^ 2 := by
        have h3 (i) : 0.023 ^ 2 / 2 * (y x i k) ^ 2 = (0.023 * x i k) ^ 2 / 2 -
          0.023 ^ 2 * R x k * x i k + 0.023 ^ 2 / 2 * R x k ^ 2 := by
            simp only [y, PiLp.sub_apply]; /-> ⊢ 23e-3 ^ 2 / 2 * ((x i).ofLp k - (R x).ofLp k) ^ 2 = … -/ ring
        simp only [h3, sum_add_distrib, sum_sub_distrib, ← mul_sum]
        --> ⊢ ∑ x_1, (23e-3 * (x x_1).ofLp k) ^ 2 / 2 - … + 23e-3 ^ 2 / 2 * ∑ i, (R x).ofLp k ^ 2 = ∑ x_1, (23e-3 * (x x_1).ofLp k) ^ 2 / 2 - 23e-3 ^ 2 * (R x).ofLp k * ∑ i, (x i).ofLp k + 6 * 23e-3 ^ 2 * (R x).ofLp k ^ 2
        simp
        --> ⊢ 23e-3 ^ 2 / 2 * (12 * (R x).ofLp k ^ 2) = 6 * 23e-3 ^ 2 * (R x).ofLp k ^ 2
        ring
      rw [h2, hR]; /-> ⊢ ∑ i, (23e-3 * (x i).ofLp k) ^ 2 / 2 = ∑ i, (23e-3 * (x i).ofLp k) ^ 2 / 2 - 23e-3 ^ 2 * (R x).ofLp k * (12 * (R x).ofLp k) + 6 * 23e-3 ^ 2 * (R x).ofLp k ^ 2 + 6 * 23e-3 ^ 2 * (R x).ofLp k ^ 2 -/ ring
    have w (k : Fin 3) : (![0.023, 0.023, 0.023] : Fin 3 → ℝ) k = 0.023 := by fin_cases k <;> rfl
    simp only [trap, w]
    --> ⊢ ∑ x_1, ∑ x_2, (23e-3 * (x x_1).ofLp x_2) ^ 2 / 2 = …
    rw [sum_comm]
    --> ⊢ ∑ y, ∑ x_1, (23e-3 * (x x_1).ofLp y) ^ 2 / 2 = ∑ i, 23e-3 ^ 2 / 2 * ‖y x i‖ ^ 2 + 6 * 23e-3 ^ 2 * ‖R x‖ ^ 2
    simp only [e, sum_add_distrib, EuclideanSpace.real_norm_sq_eq, mul_sum]
    --> ⊢ ∑ x_1, ∑ x_2, 23e-3 ^ 2 / 2 * (y x x_2).ofLp x_1 ^ 2 + ∑ x_1, 6 * 23e-3 ^ 2 * (R x).ofLp x_1 ^ 2 = ∑ x_1, ∑ i, 23e-3 ^ 2 / 2 * (y x x_1).ofLp i ^ 2 + ∑ i, 6 * 23e-3 ^ 2 * (R x).ofLp i ^ 2
    rw [sum_comm]
  have f : ∑ a, F' a x = -po_al * (2 * ∑ i, ∑ j ∈ Iio i, (3 * K1 (x i - x j) - 2 * ‖x i - x j‖ ^ 2 * K2 (x i - x j)) -
      11 / 12 * ∑ i, (3 * Φ1 (y x i) - 2 * ‖y x i‖ ^ 2 * Φ2 (y x i))) := by
    have g1 := Kernel.sum_pairs (fun i j => if j = i then 0 else 3 * K1 (x i - x j) - 2 * ‖x i - x j‖ ^ 2 * K2 (x i - x j))
      fun i j => by
        --> i j : Fin 12
        --> ⊢ (if j = i then 0 else 3 * K1 (x i - x j) - …) = if i = j then 0 else 3 * K1 (x j - x i) - 2 * ‖x j - x i‖ ^ 2 * K2 (x j - x i)
        by_cases hij : i = j
        --> hij : i = j
        · simp [hij]
        --> hij : ¬i = j
        · have e1 : K1 (x j - x i) = K1 (x i - x j) := by simp [K1, E1, norm_sub_rev]
          have e2 : K2 (x j - x i) = K2 (x i - x j) := by simp [K2, E2, norm_sub_rev]
          simp only [hij, Ne.symm hij, if_false, e1, e2, norm_sub_rev (x j)]
    --> g1 : (∑ i, ∑ j, if j = i then 0 else 3 * K1 (x i - x j) - 2 * ‖x i - x j‖ ^ 2 * K2 (x i - x j)) = (2 * ∑ i, ∑ j < i, if j = i then 0 else 3 * K1 (x i - x j) - 2 * ‖x i - x j‖ ^ 2 * K2 (x i - x j)) + ∑ i, if i = i then 0 else 3 * K1 (x i - x i) - 2 * ‖x i - x i‖ ^ 2 * K2 (x i - x i)
    have g2 : ∑ i, ∑ j ∈ Iio i, (if j = i then 0 else 3 * K1 (x i - x j) - 2 * ‖x i - x j‖ ^ 2 * K2 (x i - x j)) =
        ∑ i, ∑ j ∈ Iio i, (3 * K1 (x i - x j) - 2 * ‖x i - x j‖ ^ 2 * K2 (x i - x j)) :=
      sum_congr rfl fun i _ => sum_congr rfl fun j hj => if_neg (mem_Iio.1 hj).ne
    simp only [if_true, sum_const_zero, add_zero, g2] at g1
    --> g1 : … = 2 * ∑ i, ∑ j < i, (3 * K1 (x i - x j) - …)
    rw [← g1, Fintype.sum_prod_type, mul_sub, mul_sum, mul_sum, mul_sum, ← sum_sub_distrib]
    --> ⊢ ∑ x_1, ∑ y, F' (x_1, y) x = ∑ x_1, ((-po_al * ∑ j, if j = x_1 then 0 else 3 * K1 (x x_1 - x j) - 2 * ‖x x_1 - x j‖ ^ 2 * K2 (x x_1 - x j)) - -po_al * (11 / 12 * (3 * Φ1 (y x x_1) - 2 * ‖y x x_1‖ ^ 2 * Φ2 (y x x_1))))
    refine sum_congr rfl fun i _ => ?_
    --> i : Fin 12;  x✝ : i ∈ univ
    --> ⊢ ∑ y, F' (i, y) x = (-po_al * ∑ j, if j = i then 0 else 3 * K1 (x i - x j) - 2 * ‖x i - x j‖ ^ 2 * K2 (x i - x j)) - -po_al * (11 / 12 * (3 * Φ1 (y x i) - 2 * ‖y x i‖ ^ 2 * Φ2 (y x i)))
    simp only [F', ← mul_sum, sum_sub_distrib, mul_sub]
    --> ⊢ (-po_al * ∑ i_1, ∑ x_1, if x_1 = i then 0 else K1 (x i - x x_1) - 2 * (x i - x x_1).ofLp i_1 ^ 2 * K2 (x i - x x_1)) - (-po_al * (11 / 12 * ∑ i_1, Φ1 (y x i)) - -po_al * (11 / 12 * ∑ i_1, 2 * (y x i).ofLp i_1 ^ 2 * Φ2 (y x i))) = … - (-po_al * (11 / 12 * (3 * Φ1 (y x i))) - -po_al * (11 / 12 * (2 * ‖y x i‖ ^ 2 * Φ2 (y x i))))
    congr 1
    --> ⊢ … = -po_al * …
    · congr 1
      --> ⊢ (∑ i_1, …) = …
      rw [sum_comm]
      --> ⊢ (∑ y, ∑ x_1, if y = i then 0 else K1 (x i - x y) - 2 * (x i - x y).ofLp x_1 ^ 2 * K2 (x i - x y)) = …
      refine sum_congr rfl fun j _ => ?_
      --> j : Fin 12;  x✝ : j ∈ univ
      --> ⊢ (∑ x_1, if j = i then 0 else K1 (x i - x j) - 2 * (x i - x j).ofLp x_1 ^ 2 * K2 (x i - x j)) = …
      split
      --> h✝ : j = i  ⊢ ∑ x, 0 = 0
      · simp
      --> h✝ : ¬j = i  ⊢ ∑ x_1, (K1 (x i - x j) - …) = …
      · simp only [sum_sub_distrib, EuclideanSpace.real_norm_sq_eq, mul_sum, sum_mul]; /-> ⊢ ∑ x_1, K1 (x i - x j) - ∑ x_1, … = 3 * K1 (x i - x j) - ∑ i_1, 2 * (x i - x j).ofLp i_1 ^ 2 * K2 (x i - x j) -/ simp
    --> ⊢ -po_al * (11 / 12 * ∑ i_1, Φ1 (y x i)) - -po_al * (11 / 12 * ∑ i_1, 2 * (y x i).ofLp i_1 ^ 2 * Φ2 (y x i)) = -po_al * (11 / 12 * (3 * Φ1 (y x i))) - -po_al * (11 / 12 * (2 * ‖y x i‖ ^ 2 * Φ2 (y x i)))
    · simp only [EuclideanSpace.real_norm_sq_eq, Fin.sum_univ_three]; /-> ⊢ -po_al * (11 / 12 * (Φ1 (y x i) + Φ1 (y x i) + Φ1 (y x i))) - -po_al * (11 / 12 * (2 * (y x i).ofLp 0 ^ 2 * Φ2 (y x i) + 2 * (y x i).ofLp 1 ^ 2 * Φ2 (y x i) + 2 * (y x i).ofLp 2 ^ 2 * Φ2 (y x i))) = … - -po_al * (11 / 12 * (2 * ((y x i).ofLp 0 ^ 2 + (y x i).ofLp 1 ^ 2 + (y x i).ofLp 2 ^ 2) * Φ2 (y x i))) -/ ring
  have c : ((molecule 12 6 []).perturb (trap ![0.023, 0.023, 0.023])).potential x =
      ∑ i, ∑ j ∈ Iio i, 1 / ‖x i - x j‖ + trap ![0.023, 0.023, 0.023] x := by
    simp [Particles.perturb, molecule, coulomb, nuclearRepulsion]
  have hy (i j : Fin 12) : y x i - y x j = x i - x j := by simp [y]
  rw [c, t, f, W]
  --> ⊢ … ≤ -po_al * (2 * ∑ i, ∑ j < i, (3 * K1 (x i - x j) - 2 * ‖x i - x j‖ ^ 2 * K2 (x i - x j)) - 11 / 12 * ∑ i, (3 * Φ1 (y x i) - 2 * ‖y x i‖ ^ 2 * Φ2 (y x i))) - (2 * ∑ i, ∑ j < i, K (y x i - y x j) - 2 * ∑ i, Φ (y x i) + 2 * po_C) / 2 + (∑ i, ∑ j < i, 1 / ‖x i - x j‖ + (∑ i, 23e-3 ^ 2 / 2 * ‖y x i‖ ^ 2 + 6 * 23e-3 ^ 2 * ‖R x‖ ^ 2))
  simp only [hy]
  --> ⊢ … ≤ … - (2 * ∑ x_1, ∑ x_2 < x_1, K (x x_1 - x x_2) - 2 * ∑ i, Φ (y x i) + 2 * po_C) / 2 + …
  simp only [sum_add_distrib, ← mul_sum] at p1 p2 ⊢
  --> p1 : ∑ x_1, ∑ x_2 < x_1, K (x x_1 - x x_2) + 2 * po_al * ∑ i, ∑ i_1 < i, (3 * K1 (x i - x i_1) - 2 * ‖x i - x i_1‖ ^ 2 * K2 (x i - x i_1)) + (1 - po_tau) * ∑ i, ∑ i_1 < i, PairW.w ‖x i - x i_1‖ ≤ ∑ i, ∑ j < i, 1 / ‖x i - x j‖
  --> p2 : (1 - po_tau) * ∑ i, V ‖y x i‖ ≤ 23e-3 ^ 2 / 2 * ∑ i, ‖y x i‖ ^ 2 + ∑ x_1, Φ (y x x_1) + 11 / 12 * po_al * ∑ i, …
  --> ⊢ … ≤ … + (∑ i, ∑ j < i, 1 / ‖x i - x j‖ + (23e-3 ^ 2 / 2 * ∑ i, ‖y x i‖ ^ 2 + 6 * 23e-3 ^ 2 * ‖R x‖ ^ 2))
  change (1 - po_tau) * (∑ i, V ‖y x i‖ + ∑ i, ∑ j ∈ Iio i, PairW.w ‖x i - x j‖) + _ - _ ≤ _
  --> ⊢ (1 - po_tau) * (∑ i, V ‖y x i‖ + ∑ i, ∑ j < i, PairW.w ‖x i - x j‖) + 6 * 23e-3 ^ 2 * ‖R x‖ ^ 2 - po_C ≤ …
  linarith

theorem bound (hO : OneBody.Facts) (hw : PairW.Facts) (hM : Many.Facts) (hp : Pot.Facts) (h : Facts) {ψ : Config 12 → ℝ} (hψ : Test ψ) (hP : Pauli 6 ψ) :
    lo_E * ∫ x, ψ x ^ 2 ≤ ((molecule 12 6 []).perturb (trap ![0.023, 0.023, 0.023])).energy ψ := by
  set S := (molecule 12 6 []).perturb (trap ![0.023, 0.023, 0.023]) with hS
  --> ⊢ lo_E * ∫ (x : Config 12), ψ x ^ 2 ≤ S.energy ψ
  have hτ := hp.2.2.1
  --> hτ : 0 < po_tau ∧ po_tau < 1 ∧ 0 ≤ po_al ∧ po_al ^ 2 * (24 * ∑ p ∈ range po_P, po_k p / po_w p) ≤ po_tau
  have A := zero_point 0.023 hψ
  --> A : 3 / 2 * 23e-3 * ∫ (x : Config 12), ψ x ^ 2 ≤ ∫ (x : Config 12), com ψ x + 6 * 23e-3 ^ 2 * ‖R x‖ ^ 2 * ψ x ^ 2
  have B := plasmon hp hψ
  --> B : ∫ (x : Config 12), (∑ a, F' a x - W (y x) / 2) * ψ x ^ 2 ≤ ∫ (x : Fin 12 → Space), po_tau * (kinetic m ψ x - com ψ x)
  have C := mul_le_mul_of_nonneg_left (Com.bound hO hw hM hψ hP) (sub_nonneg.2 hτ.2.1.le)
  --> C : (1 - po_tau) * ((mb_E - cm_kappa / 8) * ∫ (x : Config 12), ψ x ^ 2) ≤ (1 - po_tau) * ∫ (x : Fin 12 → Space), kinetic m ψ x - com ψ x + (∑ i, V ‖x i - R x‖ + rep x) * ψ x ^ 2
  have tk : Test fun x => kinetic m ψ x :=
    .sum _ fun _ _ => .sum _ fun _ _ => ((hψ.pd _).pow 2).div_const _
  have tc : Test fun x => com ψ x := .sum _ fun _ _ => ((hψ.pd _).pow 2).div_const _
  have i0 : Integrable fun x => ψ x ^ 2 := by fun_prop
  have iW {w : Config 12 → ℝ} (hw : Weight w) : Integrable fun x => w x * ψ x ^ 2 :=
    (hw.mul_rapid (hψ.pow 2).rapid).integrable
  have wR : Weight fun x : Config 12 => 6 * 0.023 ^ 2 * ‖R x‖ ^ 2 := by
    have := tempered_R
    --> this : ∀ (k : Fin 3), Tempered fun x => (R x).ofLp k
    have t : Tempered fun x : Config 12 => 6 * 0.023 ^ 2 * ‖R x‖ ^ 2 := by
      simp only [EuclideanSpace.real_norm_sq_eq]; /-> ⊢ Tempered fun x => 6 * 23e-3 ^ 2 * ∑ x_1, (R x).ofLp x_1 ^ 2 -/ fun_prop
    exact t.weight
  have wV : Weight fun x : Config 12 => ∑ i, V ‖x i - R x‖ + rep x := by
    have t1 : Tempered fun x : Config 12 => ∑ i, V ‖x i - R x‖ := .sum _ fun i _ => tempered_V hO.2.1 (tempered_y i)
    have hi (i : Fin 12) : Tempered fun x : Config 12 => x i := by fun_prop
    exact (t1.add (tempered_rep hw hi)).weight
  have wF : Weight fun x => ∑ a, F' a x - W (y x) / 2 := weight_field hp
  have wS : Weight S.potential := by
    have t : Tempered (trap (N := 12) ![0.023, 0.023, 0.023]) := by unfold trap; /-> ⊢ Tempered fun x => ∑ i, ∑ k, (![23e-3, 23e-3, 23e-3] k * (x i).ofLp k) ^ 2 / 2 -/ fun_prop
    exact Weight.add (Weight.molecule (up := 6) (nuclei := [])) t.weight
  have e : S.energy ψ = (∫ x, kinetic m ψ x) + ∫ x, S.potential x * ψ x ^ 2 :=
    integral_add tk.integrable (iW wS)
  have j1 := (iW wV).const_mul (1 - po_tau)
  --> j1 : Integrable (fun x => (1 - po_tau) * ((∑ i, V ‖x i - R x‖ + rep x) * ψ x ^ 2)) volume
  have j2 : Integrable fun x => (1 - po_tau) * ((∑ i, V ‖x i - R x‖ + rep x) * ψ x ^ 2) +
    6 * 0.023 ^ 2 * ‖R x‖ ^ 2 * ψ x ^ 2 := j1.add (iW wR)
  have j3 : Integrable fun x => (1 - po_tau) * ((∑ i, V ‖x i - R x‖ + rep x) * ψ x ^ 2) +
    6 * 0.023 ^ 2 * ‖R x‖ ^ 2 * ψ x ^ 2 - po_C * ψ x ^ 2 := j2.sub (i0.const_mul po_C)
  have j4 : Integrable fun x => (∑ a, F' a x - W (y x) / 2) * ψ x ^ 2 + S.potential x * ψ x ^ 2 :=
    (iW wF).add (iW wS)
  have p := integral_mono_ae j3 j4 ((pointwise hO hw hp h).mono fun x hx => by
      --> x : Config 12
      --> hx : (1 - po_tau) * (∑ i, V ‖x i - R x‖ + rep x) + 6 * 23e-3 ^ 2 * ‖R x‖ ^ 2 - po_C ≤ ∑ a, F' a x - W (y x) / 2 + ((molecule 12 6 []).perturb (trap ![23e-3, 23e-3, 23e-3])).potential x
      --> ⊢ (fun x => (1 - po_tau) * ((∑ i, V ‖x i - R x‖ + rep x) * ψ x ^ 2) + 6 * 23e-3 ^ 2 * ‖R x‖ ^ 2 * ψ x ^ 2 - po_C * ψ x ^ 2) x ≤ (fun x => (∑ a, F' a x - W (y x) / 2) * ψ x ^ 2 + S.potential x * ψ x ^ 2) x
      have hx' : _ ≤ _ + S.potential x := hx
      --> hx' : (1 - po_tau) * (∑ i, V ‖x i - R x‖ + rep x) + 6 * 23e-3 ^ 2 * ‖R x‖ ^ 2 - po_C ≤ ∑ a, F' a x - W (y x) / 2 + S.potential x
      have := mul_le_mul_of_nonneg_right hx' (sq_nonneg (ψ x))
      --> this : ((1 - po_tau) * (∑ i, V ‖x i - R x‖ + rep x) + 6 * 23e-3 ^ 2 * ‖R x‖ ^ 2 - po_C) * ψ x ^ 2 ≤ (∑ a, F' a x - W (y x) / 2 + S.potential x) * ψ x ^ 2
      simp only
      --> ⊢ (1 - po_tau) * ((∑ i, V ‖x i - R x‖ + rep x) * ψ x ^ 2) + 6 * 23e-3 ^ 2 * ‖R x‖ ^ 2 * ψ x ^ 2 - po_C * ψ x ^ 2 ≤ (∑ a, F' a x - W (y x) / 2) * ψ x ^ 2 + S.potential x * ψ x ^ 2
      linarith)
  --> p : ∫ (x : Config 12), (1 - po_tau) * ((∑ i, V ‖x i - R x‖ + rep x) * ψ x ^ 2) + 6 * 23e-3 ^ 2 * ‖R x‖ ^ 2 * ψ x ^ 2 - po_C * ψ x ^ 2 ≤ ∫ (x : Config 12), (∑ a, F' a x - W (y x) / 2) * ψ x ^ 2 + S.potential x * ψ x ^ 2
  rw [integral_sub j2 (i0.const_mul po_C), integral_add j1 (iW wR), integral_add (iW wF) (iW wS),
    integral_const_mul, integral_const_mul] at p
  --> p : (((1 - po_tau) * ∫ (a : Config 12), (∑ i, V ‖a i - R a‖ + rep a) * ψ a ^ 2) + ∫ (a : Config 12), 6 * 23e-3 ^ 2 * ‖R a‖ ^ 2 * ψ a ^ 2) - po_C * ∫ (a : Config 12), ψ a ^ 2 ≤ (∫ (a : Config 12), (∑ a_1, F' a_1 a - W (y a) / 2) * ψ a ^ 2) + ∫ (a : Config 12), S.potential a * ψ a ^ 2
  rw [integral_add tc.integrable (iW wR)] at A
  --> A : … ≤ (∫ (a : Config 12), com ψ a) + ∫ (a : Config 12), 6 * 23e-3 ^ 2 * ‖R a‖ ^ 2 * ψ a ^ 2
  rw [integral_const_mul, integral_sub tk.integrable tc.integrable] at B
  --> B : … ≤ po_tau * ((∫ (a : Fin 12 → Space), kinetic m ψ a) - ∫ (a : Fin 12 → Space), com ψ a)
  have j5 : Integrable fun x => kinetic m ψ x - com ψ x := tk.integrable.sub tc.integrable
  rw [integral_add j5 (iW wV), integral_sub tk.integrable tc.integrable] at C
  --> C : … ≤ (1 - po_tau) * (((∫ (a : Fin 12 → Space), kinetic m ψ a) - ∫ (a : Fin 12 → Space), com ψ a) + ∫ (a : Fin 12 → Space), (∑ i, V ‖a i - R a‖ + rep a) * ψ a ^ 2)
  rw [e, lo_E]
  --> ⊢ ((1 - po_tau) * (mb_E - cm_kappa / 8) - po_C + 3 / 2 * 23e-3) * ∫ (x : Config 12), ψ x ^ 2 ≤ (∫ (x : Fin 12 → Space), kinetic m ψ x) + ∫ (x : Fin 12 → Space), S.potential x * ψ x ^ 2
  linarith
end Lower
end
end

-- Module Upper
def Upper.Facts : Prop :=
  ((0 : ℝ) < Numerics.«up_a») ∧
  (∀ «I» : ℕ, «I» < Numerics.«up_n» → (∀ «J» : ℕ, «J» < («I» + (1 : ℕ)) → ((Numerics.«up_D» «I» «J») ≠ (0 : ℝ)))) ∧
  (((∑ «I» ∈ Finset.range Numerics.«up_n», ((Numerics.«up_c» «I») * (((Numerics.«up_c» «I») * (Numerics.«up_M» «I» «I»)) + ((2 : ℝ) * (∑ «J» ∈ Finset.range «I», ((Numerics.«up_c» «J») * (Numerics.«up_M» «I» «J»)))))))) < (0 : ℝ)) ∧
  True
section
noncomputable section
namespace Upper
open QM Finset Numerics MeasureTheory Matrix

theorem det_join_succ {N : ℕ} {A : ℕ → ℕ → ℝ} (hp : ∀ k < N, eliminate A k k k ≠ 0) (k : ℕ) (hk : k ≤ N) :
    square N (eliminate A k) * Inverse.join k (square N A) 1 = Inverse.join k 1 (square N A) ∧
      (Inverse.join k (square N A) 1).det = ∏ l ∈ Finset.range k, eliminate A l l l := …  -- left out, as it's proved elsewhere

theorem inverse {N : ℕ} {A : ℕ → ℕ → ℝ} (hp : ∀ k < N, eliminate A k k k ≠ 0) :
    square N A * square N (eliminate A N) = 1 ∧ (square N A).det = ∏ k ∈ range N, eliminate A k k k := by
  have h := det_join_succ hp N le_rfl
  --> h : square N (eliminate A N) * Inverse.join N (square N A) 1 = Inverse.join N 1 (square N A) ∧ (Inverse.join N (square N A) 1).det = ∏ l ∈ range N, eliminate A l l l
  simp only [Inverse.join_last] at h
  --> h : square N (eliminate A N) * square N A = 1 ∧ (square N A).det = ∏ l ∈ range N, eliminate A l l l
  exact ⟨mul_eq_one_comm.1 h.1, h.2⟩

abbrev S : Particles 12 := (molecule 12 6 []).perturb (trap ![0.023, 0.023, 0.023])
def v (y : Space) : ℝ := ∑ k : Fin 3, (0.023 * y k) ^ 2 / 2

def at' (I : ℕ) (i : Fin 12) : Space := WithLp.toLp 2 fun k : Fin 3 => up_s I i k
def φ (I : ℕ) (i : Fin 12) : Space → ℝ := gto up_a (at' I i) 0

theorem twoBody : TwoBody S.potential 0 v fun y z => 1 / ‖y - z‖ where
  eq x := by
    --> ⊢ S.potential x = 0 + ∑ i, v (x i) + ∑ i, ∑ j < i, 1 / ‖x i - x j‖
    have w (k : Fin 3) : (![0.023, 0.023, 0.023] : Fin 3 → ℝ) k = 0.023 := by fin_cases k <;> rfl
    simp [S, Particles.perturb, molecule, coulomb, nuclearRepulsion, trap, v, w]
    --> ⊢ ∑ x_1, ∑ x_2 < x_1, ‖x x_1 - x x_2‖⁻¹ + ∑ x_1, ∑ x_2, (23e-3 * (x x_1).ofLp x_2) ^ 2 / 2 = ∑ i, ∑ x_1, (23e-3 * (x i).ofLp x_1) ^ 2 / 2 + ∑ x_1, ∑ x_2 < x_1, ‖x x_1 - x x_2‖⁻¹
    ring
  symm y z := by rw [norm_sub_rev]
  one := Tempered.weight (by unfold v; /-> ⊢ Tempered fun y => ∑ k, (23e-3 * y.ofLp k) ^ 2 / 2 -/ fun_prop)

theorem same_eq (i k : Fin 12) : sameSpin 6 i k = if (i : ℕ) / 6 = (k : ℕ) / 6 then 1 else 0 := by
  unfold sameSpin
  --> ⊢ (if ↑i < 6 ↔ ↑k < 6 then 1 else 0) = if ↑i / 6 = ↑k / 6 then 1 else 0
  congr 1
  --> ⊢ (↑i < 6 ↔ ↑k < 6) = (↑i / 6 = ↑k / 6)
  apply propext
  --> ⊢ (↑i < 6 ↔ ↑k < 6) ↔ ↑i / 6 = ↑k / 6
  constructor <;> intro h <;> omega

theorem overlap (ha : 0 < up_a) (I J : ℕ) (i k : Fin 12) :
    sameSpin 6 i k * ∫ y, φ I i y * φ J k y = up_S I i J k := by
  rw [same_eq, φ, φ, gto_overlap (by linarith), up_S]
  --> ⊢ (if ↑i / 6 = ↑k / 6 then 1 else 0) * ∏ k_1, qm_overlap up_a ((at' I i).ofLp k_1) (0 k_1) up_a ((at' J k).ofLp k_1) (0 k_1) = if ↑i / 6 = ↑k / 6 then up_o (up_s I (↑i) 0) (up_s J (↑k) 0) * up_o (up_s I (↑i) 1) (up_s J (↑k) 1) * up_o (up_s I (↑i) 2) (up_s J (↑k) 2) else 0
  simp only [Fin.prod_univ_three]
  --> ⊢ (if ↑i / 6 = ↑k / 6 then 1 else 0) * (qm_overlap up_a ((at' I i).ofLp 0) (0 0) up_a ((at' J k).ofLp 0) (0 0) * qm_overlap up_a ((at' I i).ofLp 1) (0 1) up_a ((at' J k).ofLp 1) (0 1) * qm_overlap up_a ((at' I i).ofLp 2) (0 2) up_a ((at' J k).ofLp 2) (0 2)) = …
  split
  --> h✝ : ↑i / 6 = ↑k / 6
  --> ⊢ 1 * (qm_overlap up_a ((at' I i).ofLp 0) (0 0) up_a ((at' J k).ofLp 0) (0 0) * qm_overlap up_a ((at' I i).ofLp 1) (0 1) up_a ((at' J k).ofLp 1) (0 1) * qm_overlap up_a ((at' I i).ofLp 2) (0 2) up_a ((at' J k).ofLp 2) (0 2)) = up_o (up_s I (↑i) 0) (up_s J (↑k) 0) * up_o (up_s I (↑i) 1) (up_s J (↑k) 1) * up_o (up_s I (↑i) 2) (up_s J (↑k) 2)
  · rw [one_mul]; /-> ⊢ qm_overlap up_a ((at' I i).ofLp 0) (0 0) up_a ((at' J k).ofLp 0) (0 0) * qm_overlap up_a ((at' I i).ofLp 1) (0 1) up_a ((at' J k).ofLp 1) (0 1) * qm_overlap up_a ((at' I i).ofLp 2) (0 2) up_a ((at' J k).ofLp 2) (0 2) = up_o (up_s I (↑i) 0) (up_s J (↑k) 0) * up_o (up_s I (↑i) 1) (up_s J (↑k) 1) * up_o (up_s I (↑i) 2) (up_s J (↑k) 2) -/ rfl
  --> h✝ : ¬↑i / 6 = ↑k / 6
  --> ⊢ 0 * (qm_overlap up_a ((at' I i).ofLp 0) (0 0) up_a ((at' J k).ofLp 0) (0 0) * qm_overlap up_a ((at' I i).ofLp 1) (0 1) up_a ((at' J k).ofLp 1) (0 1) * qm_overlap up_a ((at' I i).ofLp 2) (0 2) up_a ((at' J k).ofLp 2) (0 2)) = 0
  · simp

theorem expansion_zero (h u v : ℝ) : qm_expansion 0 0 0 h u v = 1 := by rw [qm_expansion]; simp

theorem triple_zero (A B : ℝ) : qm_triple up_a A 0 up_a B 0 0 0 0 = up_o A B := by
  simp only [qm_triple, up_o, qm_overlap, qm_product, zero_add, sum_range_one, Nat.choose_self, Nat.cast_one,
    Nat.sub_self, pow_zero, expansion_zero, mul_one, add_zero, mul_zero, zero_mul]
  --> ⊢ Real.exp (-(up_a * up_a * (A - B) ^ 2) / (up_a + up_a)) * √(Real.pi / (up_a + up_a)) = Real.exp (-(up_a * up_a / (up_a + up_a)) * (A - B) ^ 2) * √(Real.pi / (up_a + up_a))
  congr 2
  --> ⊢ -(up_a * up_a * (A - B) ^ 2) / (up_a + up_a) = -(up_a * up_a / (up_a + up_a)) * (A - B) ^ 2
  ring

theorem one_body (ha : 0 < up_a) (I J : ℕ) (i k : Fin 12) : form₁ v (φ I i) (φ J k) = up_h I i J k := by
  have t (I i) : Trial (φ I i) := by unfold φ; /-> ⊢ Trial (gto up_a (at' I i) 0) -/ fun_prop (disch := positivity)
  rw [form₁_eq twoBody.one (t I i) (t J k)]
  --> ⊢ ∑ k_1, (∫ (x : Space), pd (unit k_1) (φ I i) x * pd (unit k_1) (φ J k) x) / 2 + ∫ (x : Space), v x * (φ I i x * φ J k x) = up_h I (↑i) J ↑k
  have hx (k' : Fin 3) : ∫ y : Space, y k' ^ 2 * (φ I i y * φ J k y) = ∏ j : Fin 3, if j = k' then up_x (up_s I i j) (up_s J k j)
      else up_o (up_s I i j) (up_s J k j) := by
    have h := gto_triple (a := up_a) (b := up_a) (c := 0) (A := at' I i) (B := at' J k) (C := 0) (l := 0) (m := 0)
      (n := Pi.single k' 2) (by linarith)
    --> h : ∫ (x : Space), gto 0 0 (Pi.single k' 2) x * (gto up_a (at' I i) 0 x * gto up_a (at' J k) 0 x) = ∏ k_1, qm_triple up_a ((at' I i).ofLp k_1) (0 k_1) up_a ((at' J k).ofLp k_1) (0 k_1) 0 (WithLp.ofLp 0 k_1) (Pi.single k' 2 k_1)
    have g (y : Space) : gto 0 0 (Pi.single k' 2) y = y k' ^ 2 := by
      simp only [gto, neg_zero, zero_mul, Real.exp_zero, mul_one, PiLp.zero_apply, sub_zero]
      --> ⊢ ∏ x, y.ofLp x ^ Pi.single k' 2 x = y.ofLp k' ^ 2
      rw [prod_eq_single k' (fun j _ hj => by simp [hj]) (by simp)]
      --> ⊢ y.ofLp k' ^ Pi.single k' 2 k' = y.ofLp k' ^ 2
      simp
    simp only [g] at h
    --> h : ∫ (x : Space), x.ofLp k' ^ 2 * … = ∏ x, qm_triple up_a ((at' I i).ofLp x) (0 x) up_a ((at' J k).ofLp x) (0 x) 0 (WithLp.ofLp 0 x) (Pi.single k' 2 x)
    refine h.trans (prod_congr rfl fun j _ => ?_)
    --> j : Fin 3;  x✝ : j ∈ univ
    --> ⊢ qm_triple up_a ((at' I i).ofLp j) (0 j) up_a ((at' J k).ofLp j) (0 j) 0 (WithLp.ofLp 0 j) (Pi.single k' 2 j) = …
    by_cases hj : j = k'
    --> hj : j = k'
    · subst hj; /-> g : ∀ (y : Space), gto 0 0 (Pi.single j 2) y = y.ofLp j ^ 2;  h : ∫ (x : Space), x.ofLp j ^ 2 * … = ∏ x, qm_triple up_a ((at' I i).ofLp x) (0 x) up_a ((at' J k).ofLp x) (0 x) 0 (WithLp.ofLp 0 x) (Pi.single j 2 x)  ⊢ qm_triple up_a ((at' I i).ofLp j) (0 j) up_a ((at' J k).ofLp j) (0 j) 0 (WithLp.ofLp 0 j) (Pi.single j 2 j) = if j = j then up_x (up_s I ↑i ↑j) (up_s J ↑k ↑j) else up_o (up_s I ↑i ↑j) (up_s J ↑k ↑j) -/ simp [up_x, at']
    --> hj : ¬j = k'
    · rw [if_neg hj, Pi.single_eq_of_ne hj]
      --> ⊢ qm_triple up_a ((at' I i).ofLp j) (0 j) up_a ((at' J k).ofLp j) (0 j) 0 (WithLp.ofLp 0 j) 0 = up_o (up_s I ↑i ↑j) (up_s J ↑k ↑j)
      exact triple_zero _ _
  have hv : ∫ y, v y * (φ I i y * φ J k y) = ∑ k' : Fin 3, 0.023 ^ 2 / 2 * ∫ y : Space, y k' ^ 2 * (φ I i y * φ J k y) := by
    have := t I i
    --> this : Trial (φ I i)
    have := t J k
    --> this : Trial (φ J k)
    simp only [← integral_const_mul]
    --> ⊢ … = ∑ x, ∫ (a : Space), 23e-3 ^ 2 / 2 * (a.ofLp x ^ 2 * (φ I i a * φ J k a))
    rw [← integral_finsetSum _ fun k' _ => by fun_prop]
    --> ⊢ … = ∫ (a : Space), ∑ i_1, 23e-3 ^ 2 / 2 * (a.ofLp i_1 ^ 2 * (φ I i a * φ J k a))
    exact integral_congr_ae (.of_forall fun y => by simp only [v, sum_mul]; /-> y : Space  ⊢ ∑ i_1, (23e-3 * y.ofLp i_1) ^ 2 / 2 * (φ I i y * φ J k y) = ∑ i_1, 23e-3 ^ 2 / 2 * (y.ofLp i_1 ^ 2 * (φ I i y * φ J k y)) -/ exact sum_congr rfl fun k' _ => by ring)
  rw [hv]
  --> ⊢ … + ∑ k', 23e-3 ^ 2 / 2 * ∫ (y : Space), y.ofLp k' ^ 2 * (φ I i y * φ J k y) = up_h I (↑i) J ↑k
  simp only [hx]
  --> ⊢ (… + ∑ x, 23e-3 ^ 2 / 2 * ∏ j, if j = x then up_x (up_s I ↑i ↑j) (up_s J ↑k ↑j) else up_o (up_s I ↑i ↑j) (up_s J ↑k ↑j)) = up_h I (↑i) J ↑k
  simp only [φ, gto_slopes (show 0 < up_a + up_a by linarith)]
  --> ⊢ (∑ x, (∏ x_1, if x_1 = x then qm_slopes up_a ((at' I i).ofLp x_1) (0 x_1) up_a ((at' J k).ofLp x_1) (0 x_1) else qm_overlap up_a ((at' I i).ofLp x_1) (0 x_1) up_a ((at' J k).ofLp x_1) (0 x_1)) / 2 + …) = up_h I (↑i) J ↑k
  simp only [Fin.sum_univ_three, Fin.prod_univ_three]
  simp [up_h, up_d, up_o, at']
  ring

/-- The centre of a product. -/
def P (I J : ℕ) (i k x : ℕ) : ℝ := (up_a * up_s I i x + up_a * up_s J k x) / (up_a + up_a)
def ov (I J : ℕ) (i k : ℕ) : ℝ :=
  up_o (up_s I i 0) (up_s J k 0) * up_o (up_s I i 1) (up_s J k 1) * up_o (up_s I i 2) (up_s J k 2)

theorem two_body (ha : 0 < up_a) (I J : ℕ) (i k j l : Fin 12) :
    ∫ y, ∫ z, (φ I i * φ J k) y * (φ I j * φ J l) z * (1 / ‖y - z‖) =
      2 * √(up_a / Real.pi) * (ov I J i k * ov I J j l * boys 0 (up_a * ((P I J i k 0 - P I J j l 0) ^ 2 +
        (P I J i k 1 - P I J j l 1) ^ 2 + (P I J i k 2 - P I J j l 2) ^ 2))) := by
  have h := gto_repulsion (a := up_a) (b := up_a) (c := up_a) (d := up_a) (A := at' I i) (B := at' J k) (C := at' I j)
    (D := at' J l) (l := 0) (m := 0) (n := 0) (o := 0) (by linarith) (by linarith)
  simp only [mul_one_div]
  --> ⊢ ∫ (y : Space) (z : Space), … / ‖y - z‖ = …
  refine h.trans ?_
  --> ⊢ (2 * Real.pi ^ 2 * √(Real.pi / (up_a + up_a + (up_a + up_a))) / ((up_a + up_a) * (up_a + up_a)) * hermiteSum up_a (at' I i) 0 up_a (at' J k) 0 fun t => hermiteSum up_a (at' I j) 0 up_a (at' J l) 0 fun s => (-1) ^ (s 0 + s 1 + s 2) * hermiteCoulomb 0 ((up_a + up_a) * (up_a + up_a) / (up_a + up_a + (up_a + up_a))) (t + s) (productCentre up_a (at' I i) up_a (at' J k) - productCentre up_a (at' I j) up_a (at' J l))) = …
  simp [hermiteSum, qm_product, qm_expansion, ov, up_o, qm_overlap]
  rw [hermiteCoulomb_zero]
  have hp : (up_a + up_a) * (up_a + up_a) / (up_a + up_a + (up_a + up_a)) = up_a := by field_simp <;> ring
  have hs : √(Real.pi / (up_a + up_a + (up_a + up_a))) = √(Real.pi / up_a) / 2 := by
    rw [show Real.pi / (up_a + up_a + (up_a + up_a)) = Real.pi / up_a / 2 ^ 2 by field_simp <;> ring,
      Real.sqrt_div (by positivity), Real.sqrt_sq (by norm_num)]
  have hi : √(up_a / Real.pi) = √(Real.pi / up_a) * (up_a / Real.pi) := by
    have : √(up_a / Real.pi) = (√(Real.pi / up_a))⁻¹ := by rw [← Real.sqrt_inv, inv_div]
    rw [this]
    --> ⊢ (√(Real.pi / up_a))⁻¹ = √(Real.pi / up_a) * (up_a / Real.pi)
    have h0 : √(Real.pi / up_a) ≠ 0 := by positivity
    have h1 := Real.sq_sqrt (show 0 ≤ Real.pi / up_a by positivity)
    --> h1 : √(Real.pi / up_a) ^ 2 = Real.pi / up_a
    field_simp
    --> ⊢ Real.pi = up_a * √(Real.pi / up_a) ^ 2
    rw [h1]; /-> ⊢ Real.pi = up_a * (Real.pi / up_a) -/ field_simp
  have hq : √(Real.pi / (up_a + up_a)) ^ 2 = Real.pi / (2 * up_a) := by
    rw [Real.sq_sqrt (by positivity)]; congr 1; /-> ⊢ up_a + up_a = 2 * up_a -/ ring
  have hq6 : √(Real.pi / (up_a + up_a)) ^ 6 = (Real.pi / (2 * up_a)) ^ 3 := by rw [← hq]; /-> ⊢ √(Real.pi / (up_a + up_a)) ^ 6 = (√(Real.pi / (up_a + up_a)) ^ 2) ^ 3 -/ ring
  rw [hp, hs, hi, pow_zero, one_mul]
  have hB : boys 0 (up_a * ((productCentre up_a (at' I i) up_a (at' J k) - productCentre up_a (at' I j) up_a (at' J l)) 0 ^ 2 +
      (productCentre up_a (at' I i) up_a (at' J k) - productCentre up_a (at' I j) up_a (at' J l)) 1 ^ 2 +
      (productCentre up_a (at' I i) up_a (at' J k) - productCentre up_a (at' I j) up_a (at' J l)) 2 ^ 2)) =
      boys 0 (up_a * ((P I J i k 0 - P I J j l 0) ^ 2 +
        (P I J i k 1 - P I J j l 1) ^ 2 + (P I J i k 2 - P I J j l 2) ^ 2)) := rfl
  rw [hB]
  generalize boys 0 _ = F
  --> F : ℝ  ⊢ (long)
  simp only [at']
  have hc : 2 * Real.pi ^ 2 * (√(Real.pi / up_a) / 2) / ((up_a + up_a) * (up_a + up_a)) =
      2 * (√(Real.pi / up_a) * (up_a / Real.pi)) * √(Real.pi / (up_a + up_a)) ^ 6 := by
    rw [hq6]; /-> ⊢ … = … * (Real.pi / (2 * up_a)) ^ 3 -/ field_simp <;> ring
  rw [hc]
  simp
  ring

theorem pivots (I J : ℕ) (h : up_D I J ≠ 0) : ∀ k < 12, eliminate (fun i k => up_S I i J k) k k k ≠ 0 := by
  have e : ∏ k ∈ range 12, eliminate (fun i k => up_S I i J k) k k k = up_D I J := by
    simp only [prod_range_succ, prod_range_zero, one_mul]; rfl
  intro k hk
  --> k : ℕ;  hk : k < 12
  rw [← e] at h
  --> h : ∏ k ∈ range 12, eliminate (fun i k => up_S I i J k) k k k ≠ 0
  exact prod_ne_zero_iff.1 h k (mem_range.2 hk)

abbrev D (I : ℕ) : Config 12 → ℝ := slater 6 (φ I)

theorem sum_symm (n : ℕ) (A : ℕ → ℕ → ℝ) (h : ∀ i j, A i j = A j i) :
    ∑ i ∈ range n, ∑ j ∈ range n, A i j = ∑ i ∈ range n, (A i i + 2 * ∑ j ∈ range i, A i j) := by
  induction n with
  | zero => simp
  | succ n ih =>
    rw [sum_range_succ, sum_range_succ _ n, sum_congr rfl fun i _ => sum_range_succ (A i) n, sum_add_distrib, ih,
      sum_range_succ (fun i => A i i + 2 * ∑ j ∈ range i, A i j),
      sum_congr rfl fun i _ => h i n]
    ring

theorem up_F_eq (x : ℝ) : up_F x = boys 0 x := by
  unfold up_F
  --> ⊢ (if 0 < x then √Real.pi / 2 * (erf √x / √x) else boys 0 x) = boys 0 x
  split
  --> h✝ : 0 < x  ⊢ √Real.pi / 2 * (erf √x / √x) = boys 0 x
  · next h =>
    --> h : 0 < x
    have h1 := softCoulomb_eq_boys √x 1
    --> h1 : softCoulomb (√x) 1 = 2 * √x / √Real.pi * boys 0 (√x ^ 2 * 1 ^ 2)
    rw [softCoulomb_eq_erf _ one_ne_zero, Real.sq_sqrt h.le, one_pow, mul_one, mul_one, div_one] at h1
    --> h1 : erf √x = 2 * √x / √Real.pi * boys 0 x
    rw [h1]
    --> ⊢ √Real.pi / 2 * (2 * √x / √Real.pi * boys 0 x / √x) = boys 0 x
    have := Real.sqrt_pos.2 h
    --> this : 0 < √x
    have := Real.sqrt_pos.2 Real.pi_pos
    --> this : 0 < √Real.pi
    field_simp
  --> h✝ : ¬0 < x  ⊢ boys 0 x = boys 0 x
  · rfl

theorem element (ha : 0 < up_a) (I J : ℕ) (h : up_D I J ≠ 0) :
    form S (D I) (D J) - up_E * ∫ x, D I x * D J x = up_M I J := by
  have t (I i) : Trial (φ I i) := by unfold φ; fun_prop (disch := positivity)
  obtain ⟨inv, det⟩ := inverse (pivots I J h)
  --> inv : (square 12 fun i k => up_S I i J k) * square 12 (eliminate (fun i k => up_S I i J k) 12) = 1
  --> det : (square 12 fun i k => up_S I i J k).det = ∏ k ∈ range 12, eliminate (fun i k => up_S I i J k) k k k
  have hs (i k : Fin 12) : square 12 (fun i k => up_S I i J k) i k = sameSpin 6 i k * ∫ y, φ I i y * φ J k y :=
    (overlap ha I J i k).symm
  have f := (elements_form (S := S) (fun _ => rfl) twoBody).lowdin_inverse (t I) (t J) hs inv
  have n := (elements_overlap (N := 12)).lowdin_inverse (t I) (t J) hs inv
  rw [f, n, det]
  simp only [one_body ha, two_body ha]
  have e : ∏ k ∈ range 12, eliminate (fun i k => up_S I i J k) k k k = up_D I J := by
    simp only [prod_range_succ, prod_range_zero, one_mul]; rfl
  rw [e]
  clear f n e det inv hs
  set X := eliminate (fun i k => up_S I i J k) 12 with hX
  let f (i k j l : ℕ) : ℝ := boys 0 (up_a * ((P I J i k 0 - P I J j l 0) ^ 2 +
    (P I J i k 1 - P I J j l 1) ^ 2 + (P I J i k 2 - P I J j l 2) ^ 2))
  have hM0 : up_M I J = up_D I J * ((∑ i ∈ range 12, ∑ k ∈ range 12, if i / 6 = k / 6 then up_h I i J k * X k i else 0) +
      2 * √(up_a / Real.pi) * (∑ i ∈ range 12, ∑ k ∈ range 12, if i / 6 = k / 6 then up_S I i J k *
        (∑ j ∈ range i, ∑ l ∈ range 12, if j / 6 = l / 6 then up_S I j J l *
          up_F (up_a * ((P I J i k 0 - P I J j l 0) ^ 2 +
            (P I J i k 1 - P I J j l 1) ^ 2 + (P I J i k 2 - P I J j l 2) ^ 2)) *
          (X k i * X l j - X k j * X l i) else 0) else 0) - up_E) := rfl
  let A (i j : ℕ) : ℝ := ∑ k ∈ range 12, ∑ l ∈ range 12, if i / 6 = k / 6 ∧ j / 6 = l / 6 then
    up_S I i J k * up_S I j J l * f i k j l * (X k i * X l j - X k j * X l i) else 0
  have hA (i : ℕ) (s : Finset ℕ) : ∑ k ∈ range 12, (if i / 6 = k / 6 then up_S I i J k *
        (∑ j ∈ s, ∑ l ∈ range 12, if j / 6 = l / 6 then up_S I j J l * f i k j l *
          (X k i * X l j - X k j * X l i) else 0) else 0) = ∑ j ∈ s, A i j := by
    rw [sum_comm]
    --> ⊢ … = ∑ y ∈ range 12, ∑ x ∈ s, ∑ l ∈ range 12, if i / 6 = y / 6 ∧ x / 6 = l / 6 then up_S I i J y * up_S I x J l * f i y x l * (X y i * X l x - X y x * X l i) else 0
    refine sum_congr rfl fun k _ => ?_
    --> k : ℕ;  x✝ : k ∈ range 12
    --> ⊢ (if i / 6 = k / 6 then … else 0) = ∑ x ∈ s, ∑ l ∈ range 12, if i / 6 = k / 6 ∧ x / 6 = l / 6 then up_S I i J k * up_S I x J l * f i k x l * (X k i * X l x - X k x * X l i) else 0
    by_cases h : i / 6 = k / 6
    --> h : i / 6 = k / 6
    · simp only [if_pos h, mul_sum, h, true_and]
      --> ⊢ (if True then ∑ x ∈ s, ∑ i_1 ∈ range 12, up_S I i J k * if x / 6 = i_1 / 6 then up_S I x J i_1 * f i k x i_1 * (X k i * X i_1 x - X k x * X i_1 i) else 0 else 0) = ∑ x ∈ s, ∑ x_1 ∈ range 12, if x / 6 = x_1 / 6 then up_S I i J k * up_S I x J x_1 * f i k x x_1 * (X k i * X x_1 x - X k x * X x_1 i) else 0
      refine sum_congr rfl fun j _ => sum_congr rfl fun l _ => ?_
      --> j : ℕ;  x✝¹ : j ∈ s;  l : ℕ;  x✝ : l ∈ range 12
      --> ⊢ (up_S I i J k * if j / 6 = l / 6 then up_S I j J l * f i k j l * (X k i * X l j - X k j * X l i) else 0) = if j / 6 = l / 6 then up_S I i J k * up_S I j J l * f i k j l * (X k i * X l j - X k j * X l i) else 0
      split <;> ring
    --> h : ¬i / 6 = k / 6
    · simp [h]
  have sA := sum_symm 12 A fun i j => by
    --> i j : ℕ  ⊢ A i j = A j i
    simp only [A]
    --> ⊢ (∑ k ∈ range 12, ∑ l ∈ range 12, if i / 6 = k / 6 ∧ j / 6 = l / 6 then up_S I i J k * up_S I j J l * f i k j l * (X k i * X l j - X k j * X l i) else 0) = ∑ k ∈ range 12, ∑ l ∈ range 12, if j / 6 = k / 6 ∧ i / 6 = l / 6 then up_S I j J k * up_S I i J l * f j k i l * (X k j * X l i - X k i * X l j) else 0
    rw [sum_comm]
    --> ⊢ (∑ y ∈ range 12, ∑ x ∈ range 12, if i / 6 = x / 6 ∧ j / 6 = y / 6 then up_S I i J x * up_S I j J y * f i x j y * (X x i * X y j - X x j * X y i) else 0) = …
    refine sum_congr rfl fun l _ => sum_congr rfl fun k _ => ?_
    --> l : ℕ;  x✝¹ : l ∈ range 12;  k : ℕ;  x✝ : k ∈ range 12
    --> ⊢ (if i / 6 = k / 6 ∧ j / 6 = l / 6 then up_S I i J k * up_S I j J l * f i k j l * (X k i * X l j - X k j * X l i) else 0) = if j / 6 = l / 6 ∧ i / 6 = k / 6 then up_S I j J l * up_S I i J k * f j l i k * (X l j * X k i - X l i * X k j) else 0
    have ef : f i k j l = f j l i k := by
      simp only [f]; congr 2; /-> ⊢ (P I J i k 0 - P I J j l 0) ^ 2 + (P I J i k 1 - P I J j l 1) ^ 2 + (P I J i k 2 - P I J j l 2) ^ 2 = (P I J j l 0 - P I J i k 0) ^ 2 + (P I J j l 1 - P I J i k 1) ^ 2 + (P I J j l 2 - P I J i k 2) ^ 2 -/ ring
    rw [ef]
    --> ⊢ (if i / 6 = k / 6 ∧ j / 6 = l / 6 then up_S I i J k * up_S I j J l * f j l i k * (X k i * X l j - X k j * X l i) else 0) = …
    by_cases h1 : i / 6 = k / 6 <;> by_cases h2 : j / 6 = l / 6 <;> simp [h1, h2]
    --> h1 : i / 6 = k / 6;  h2 : j / 6 = l / 6
    --> ⊢ up_S I i J k * up_S I j J l * f j l i k * (X k i * X l j - X k j * X l i) = up_S I j J l * up_S I i J k * f j l i k * (X l j * X k i - X l i * X k j)
    ring
  --> sA : ∑ i ∈ range 12, ∑ j ∈ range 12, A i j = ∑ i ∈ range 12, (A i i + 2 * ∑ j ∈ range i, A i j)
  --> ⊢ (long)
  have A0 (i : ℕ) : A i i = 0 := sum_eq_zero fun k _ => sum_eq_zero fun l _ => by split <;> ring
  have hM : up_M I J = up_D I J * ((∑ i ∈ range 12, ∑ k ∈ range 12, if i / 6 = k / 6 then up_h I i J k * X k i else 0) +
      √(up_a / Real.pi) * (∑ i ∈ range 12, ∑ k ∈ range 12, if i / 6 = k / 6 then up_S I i J k *
        (∑ j ∈ range 12, ∑ l ∈ range 12, if j / 6 = l / 6 then up_S I j J l *
          boys 0 (up_a * ((P I J i k 0 - P I J j l 0) ^ 2 +
            (P I J i k 1 - P I J j l 1) ^ 2 + (P I J i k 2 - P I J j l 2) ^ 2)) *
          (X k i * X l j - X k j * X l i) else 0) else 0) - up_E) := by
    rw [hM0]
    simp only [up_F_eq]
    have g1 : ∑ i ∈ range 12, ∑ k ∈ range 12, (if i / 6 = k / 6 then up_S I i J k *
        (∑ j ∈ range i, ∑ l ∈ range 12, if j / 6 = l / 6 then up_S I j J l * f i k j l *
          (X k i * X l j - X k j * X l i) else 0) else 0) = ∑ i ∈ range 12, ∑ j ∈ range i, A i j :=
      sum_congr rfl fun i _ => hA i (range i)
    have g2 : ∑ i ∈ range 12, ∑ k ∈ range 12, (if i / 6 = k / 6 then up_S I i J k *
        (∑ j ∈ range 12, ∑ l ∈ range 12, if j / 6 = l / 6 then up_S I j J l * f i k j l *
          (X k i * X l j - X k j * X l i) else 0) else 0) = ∑ i ∈ range 12, ∑ j ∈ range 12, A i j :=
      sum_congr rfl fun i _ => hA i (range 12)
    simp only [A0, zero_add, ← mul_sum] at sA
    --> sA : ∑ i ∈ range 12, ∑ j ∈ range 12, A i j = 2 * ∑ i ∈ range 12, ∑ j ∈ range i, A i j  ⊢ (long)
    rw [sA] at g2
    --> g2 : … = 2 * ∑ i ∈ range 12, ∑ j ∈ range i, A i j  ⊢ (long)
    simp only [f] at g1 g2
    --> g1 : (∑ x ∈ range 12, ∑ x_1 ∈ range 12, if x / 6 = x_1 / 6 then up_S I x J x_1 * ∑ x_2 ∈ range x, ∑ x_3 ∈ range 12, if x_2 / 6 = x_3 / 6 then up_S I x_2 J x_3 * boys 0 (up_a * ((P I J x x_1 0 - P I J x_2 x_3 0) ^ 2 + (P I J x x_1 1 - P I J x_2 x_3 1) ^ 2 + (P I J x x_1 2 - P I J x_2 x_3 2) ^ 2)) * (X x_1 x * X x_3 x_2 - X x_1 x_2 * X x_3 x) else 0 else 0) = …
    --> g2 : (∑ x ∈ range 12, ∑ x_1 ∈ range 12, if x / 6 = x_1 / 6 then up_S I x J x_1 * ∑ x_2 ∈ range 12, ∑ x_3 ∈ range 12, if x_2 / 6 = x_3 / 6 then up_S I x_2 J x_3 * boys 0 (up_a * ((P I J x x_1 0 - P I J x_2 x_3 0) ^ 2 + (P I J x x_1 1 - P I J x_2 x_3 1) ^ 2 + (P I J x x_1 2 - P I J x_2 x_3 2) ^ 2)) * (X x_1 x * X x_3 x_2 - X x_1 x_2 * X x_3 x) else 0 else 0) = …
    --> ⊢ (long)
    rw [g1, g2]
    --> ⊢ up_D I J * (… + 2 * √(up_a / Real.pi) * ∑ i ∈ range 12, ∑ j ∈ range i, A i j - up_E) = up_D I J * ((∑ i ∈ range 12, ∑ k ∈ range 12, if i / 6 = k / 6 then up_h I i J k * X k i else 0) + √(up_a / Real.pi) * (2 * ∑ i ∈ range 12, ∑ j ∈ range i, A i j) - up_E)
    ring
  have hS (i k : ℕ) (h : i / 6 = k / 6) : up_S I i J k = ov I J i k := if_pos h
  have sq (i j : Fin 12) : square 12 X i j = X i j := rfl
  rw [hM]
  simp only [sq, same_eq, sum_range]
  generalize up_D I J = D
  --> D : ℝ  ⊢ (long)
  have e1 : ∑ i : Fin 12, ∑ k : Fin 12, (if (i : ℕ) / 6 = k / 6 then (1 : ℝ) else 0) * up_h I i J k * X k i =
      ∑ i : Fin 12, ∑ k : Fin 12, if (i : ℕ) / 6 = k / 6 then up_h I i J k * X k i else 0 :=
    sum_congr rfl fun i _ => sum_congr rfl fun k _ => by split <;> simp
  have e2 : ∑ i : Fin 12, ∑ k : Fin 12, ∑ j : Fin 12, ∑ l : Fin 12,
      (if (i : ℕ) / 6 = k / 6 then (1 : ℝ) else 0) * (if (j : ℕ) / 6 = l / 6 then (1 : ℝ) else 0) *
        (2 * √(up_a / Real.pi) * (ov I J i k * ov I J j l * boys 0 (up_a * ((P I J i k 0 - P I J j l 0) ^ 2 +
            (P I J i k 1 - P I J j l 1) ^ 2 + (P I J i k 2 - P I J j l 2) ^ 2)))) *
          (X k i * X l j - X k j * X l i) =
      2 * √(up_a / Real.pi) * ∑ i : Fin 12, ∑ k : Fin 12, if (i : ℕ) / 6 = k / 6 then up_S I i J k *
        (∑ j : Fin 12, ∑ l : Fin 12, if (j : ℕ) / 6 = l / 6 then up_S I j J l *
          boys 0 (up_a * ((P I J i k 0 - P I J j l 0) ^ 2 +
            (P I J i k 1 - P I J j l 1) ^ 2 + (P I J i k 2 - P I J j l 2) ^ 2)) *
          (X k i * X l j - X k j * X l i) else 0) else 0 := by
    simp only [mul_sum]
    --> ⊢ … = ∑ x, ∑ i, 2 * √(up_a / Real.pi) * if ↑x / 6 = ↑i / 6 then ∑ x_1, ∑ i_1, up_S I (↑x) J ↑i * if ↑x_1 / 6 = ↑i_1 / 6 then up_S I (↑x_1) J ↑i_1 * boys 0 (up_a * ((P I J (↑x) (↑i) 0 - P I J (↑x_1) (↑i_1) 0) ^ 2 + (P I J (↑x) (↑i) 1 - P I J (↑x_1) (↑i_1) 1) ^ 2 + (P I J (↑x) (↑i) 2 - P I J (↑x_1) (↑i_1) 2) ^ 2)) * (X ↑i ↑x * X ↑i_1 ↑x_1 - X ↑i ↑x_1 * X ↑i_1 ↑x) else 0 else 0
    refine sum_congr rfl fun i _ => sum_congr rfl fun k _ => ?_
    --> i : Fin 12;  x✝¹ : i ∈ univ;  k : Fin 12;  x✝ : k ∈ univ
    --> ⊢ … = 2 * √(up_a / Real.pi) * if ↑i / 6 = ↑k / 6 then ∑ x, ∑ i_1, up_S I (↑i) J ↑k * if ↑x / 6 = ↑i_1 / 6 then up_S I (↑x) J ↑i_1 * boys 0 (up_a * ((P I J (↑i) (↑k) 0 - P I J (↑x) (↑i_1) 0) ^ 2 + (P I J (↑i) (↑k) 1 - P I J (↑x) (↑i_1) 1) ^ 2 + (P I J (↑i) (↑k) 2 - P I J (↑x) (↑i_1) 2) ^ 2)) * (X ↑k ↑i * X ↑i_1 ↑x - X ↑k ↑x * X ↑i_1 ↑i) else 0 else 0
    by_cases h : (i : ℕ) / 6 = k / 6
    --> h : ↑i / 6 = ↑k / 6
    · simp only [if_pos h, mul_sum]
      --> ⊢ ∑ x, ∑ x_1, (1 * if ↑x / 6 = ↑x_1 / 6 then 1 else 0) * (2 * √(up_a / Real.pi) * (ov I J ↑i ↑k * ov I J ↑x ↑x_1 * boys 0 (up_a * ((P I J (↑i) (↑k) 0 - P I J (↑x) (↑x_1) 0) ^ 2 + (P I J (↑i) (↑k) 1 - P I J (↑x) (↑x_1) 1) ^ 2 + (P I J (↑i) (↑k) 2 - P I J (↑x) (↑x_1) 2) ^ 2)))) * (X ↑k ↑i * X ↑x_1 ↑x - X ↑k ↑x * X ↑x_1 ↑i) = ∑ x, ∑ i_1, 2 * √(up_a / Real.pi) * (up_S I (↑i) J ↑k * …)
      refine sum_congr rfl fun j _ => sum_congr rfl fun l _ => ?_
      --> j : Fin 12;  x✝¹ : j ∈ univ;  l : Fin 12;  x✝ : l ∈ univ  ⊢ (long)
      by_cases h' : (j : ℕ) / 6 = l / 6
      --> h' : ↑j / 6 = ↑l / 6  ⊢ (long)
      · simp only [if_pos h', hS _ _ h, hS _ _ h']; ring
      --> h' : ¬↑j / 6 = ↑l / 6  ⊢ (long)
      · simp only [if_neg h']; /-> ⊢ 1 * 0 * (2 * √(up_a / Real.pi) * (ov I J ↑i ↑k * ov I J ↑j ↑l * boys 0 (up_a * ((P I J (↑i) (↑k) 0 - P I J (↑j) (↑l) 0) ^ 2 + (P I J (↑i) (↑k) 1 - P I J (↑j) (↑l) 1) ^ 2 + (P I J (↑i) (↑k) 2 - P I J (↑j) (↑l) 2) ^ 2)))) * (X ↑k ↑i * X ↑l ↑j - X ↑k ↑j * X ↑l ↑i) = 2 * √(up_a / Real.pi) * (up_S I (↑i) J ↑k * 0) -/ ring
    --> h : ¬↑i / 6 = ↑k / 6
    · simp [h]
  rw [e1, e2]
  simp
  ring

theorem regular : Regular S := by
  refine Regular.perturb (regular_molecule 12 6 []) ?_ 0 fun x => ?_
  · have : Tempered (trap (N := 12) ![0.023, 0.023, 0.023]) := by unfold trap; fun_prop
    exact this.weight
  · unfold trap; positivity

theorem bound (h : Facts) : S.groundEnergy < up_E := by
  obtain ⟨ha, hD, neg, -⟩ := h
  --> ha : 0 < up_a;  hD : ∀ I < up_n, ∀ J < I + 1, up_D I J ≠ 0
  --> neg : ∑ I ∈ range up_n, up_c I * (up_c I * up_M I I + 2 * ∑ J ∈ range I, up_c J * up_M I J) < 0
  have t (I i) : Trial (φ I i) := by unfold φ; fun_prop (disch := positivity)
  have tD (I) : Trial (D I) := trial_slater (t I)
  have hreg := regular
  --> hreg : Regular S
  let Ψ (x : Config 12) : ℝ := ∑ I ∈ range up_n, up_c I * D I x
  have tΨ : Trial Ψ := .sum _ fun I _ => (tD I).const_mul _
  have pΨ : Pauli 6 Ψ := fun i j hij hs x => by
    --> i j : Fin 12;  hij : i ≠ j;  hs : ↑i < 6 ↔ ↑j < 6;  x : Fin 12 → Space
    --> ⊢ Ψ (x ∘ ⇑(Equiv.swap i j)) = -Ψ x
    simp only [Ψ, ← sum_neg_distrib, ← mul_neg]
    --> ⊢ ∑ I ∈ range up_n, up_c I * D I (x ∘ ⇑(Equiv.swap i j)) = ∑ x_1 ∈ range up_n, up_c x_1 * -D x_1 x
    exact sum_congr rfl fun I _ => by
      --> I : ℕ;  x✝ : I ∈ range up_n  ⊢ up_c I * D I (x ∘ ⇑(Equiv.swap i j)) = up_c I * -D I x
      have := pauli_slater (up := 6) (φ I) i j hij hs x
      --> this : slater 6 (φ I) (x ∘ ⇑(Equiv.swap i j)) = -slater 6 (φ I) x
      exact congrArg (up_c I * ·) this
  refine hreg.groundEnergy_lt (φ := Ψ) ((smoothable_pauli 6).admits tΨ pΨ) ?_
  --> ⊢ S.energy Ψ < up_E * ∫ (x : Config 12), Ψ x ^ 2
  have e1 : S.energy Ψ = ∑ I ∈ range up_n, ∑ J ∈ range up_n, up_c I * form S (D I) (D J) * up_c J := by
    rw [← form_self]
    --> ⊢ form S Ψ Ψ = ∑ I ∈ range up_n, ∑ J ∈ range up_n, up_c I * form S (D I) (D J) * up_c J
    exact form_sum_sum twoBody.weight _ _ _ _ (fun I _ => tD I) fun J _ => tD J
  have e2 : ∫ x, Ψ x ^ 2 = ∑ I ∈ range up_n, ∑ J ∈ range up_n, up_c I * (∫ x, D I x * D J x) * up_c J := by
    simp only [sq, Ψ]
    --> ⊢ ∫ (x : Config 12), (∑ I ∈ range up_n, up_c I * D I x) * ∑ I ∈ range up_n, up_c I * D I x = …
    exact integral_sum_mul_sum _ _ _ _ fun I _ J _ => by have := tD I; have := tD J; /-> I : ℕ;  x✝¹ : I ∈ range up_n;  J : ℕ;  x✝ : J ∈ range up_n;  this✝ : Trial (D I);  this : Trial (D J)  ⊢ Integrable (fun x => D I x * D J x) volume -/ fun_prop
  rw [← sub_neg, e1, e2, mul_sum, ← sum_sub_distrib]
  --> ⊢ ∑ x ∈ range up_n, (∑ J ∈ range up_n, up_c x * form S (D x) (D J) * up_c J - up_E * ∑ J ∈ range up_n, (up_c x * ∫ (x_1 : Config 12), D x x_1 * D J x_1) * up_c J) < 0
  simp only [mul_sum, ← sum_sub_distrib]
  --> ⊢ ∑ x ∈ range up_n, ∑ x_1 ∈ range up_n, (up_c x * form S (D x) (D x_1) * up_c x_1 - up_E * ((up_c x * ∫ (x_2 : Config 12), D x x_2 * D x_1 x_2) * up_c x_1)) < 0
  have e3 := sum_symm up_n (fun I J => up_c I * form S (D I) (D J) * up_c J - up_E * (up_c I * (∫ x, D I x * D J x) * up_c J))
    fun I J => by
      --> I J : ℕ
      --> ⊢ up_c I * form S (D I) (D J) * up_c J - up_E * ((up_c I * ∫ (x : Config 12), D I x * D J x) * up_c J) = up_c J * form S (D J) (D I) * up_c I - up_E * ((up_c J * ∫ (x : Config 12), D J x * D I x) * up_c I)
      have c1 : form S (D I) (D J) = form S (D J) (D I) := form_comm
      have c2 : ∫ x, D I x * D J x = ∫ x, D J x * D I x := by simp only [mul_comm]
      simp only [c1, c2]
      --> ⊢ up_c I * form S (D J) (D I) * up_c J - up_E * ((up_c I * ∫ (x : Config 12), D J x * D I x) * up_c J) = …
      ring
  --> e3 : ∑ i ∈ range up_n, ∑ j ∈ range up_n, (up_c i * form S (D i) (D j) * up_c j - up_E * ((up_c i * ∫ (x : Config 12), D i x * D j x) * up_c j)) = ∑ i ∈ range up_n, (up_c i * form S (D i) (D i) * up_c i - up_E * ((up_c i * ∫ (x : Config 12), D i x * D i x) * up_c i) + 2 * ∑ j ∈ range i, (up_c i * form S (D i) (D j) * up_c j - up_E * ((up_c i * ∫ (x : Config 12), D i x * D j x) * up_c j)))
  rw [e3]
  --> ⊢ ∑ i ∈ range up_n, (up_c i * form S (D i) (D i) * up_c i - up_E * ((up_c i * ∫ (x : Config 12), D i x * D i x) * up_c i) + 2 * ∑ j ∈ range i, (up_c i * form S (D i) (D j) * up_c j - up_E * ((up_c i * ∫ (x : Config 12), D i x * D j x) * up_c j))) < 0
  refine lt_of_eq_of_lt (sum_congr rfl fun I hI => ?_) neg
  --> I : ℕ;  hI : I ∈ range up_n
  --> ⊢ up_c I * form S (D I) (D I) * up_c I - up_E * ((up_c I * ∫ (x : Config 12), D I x * D I x) * up_c I) + 2 * ∑ j ∈ range I, (up_c I * form S (D I) (D j) * up_c j - up_E * ((up_c I * ∫ (x : Config 12), D I x * D j x) * up_c j)) = up_c I * (up_c I * up_M I I + 2 * ∑ J ∈ range I, up_c J * up_M I J)
  have hI := mem_range.1 hI
  --> hI : I < up_n
  have f (J) (hJ : J ≤ I) := element ha I J (hD I hI J (by omega))
  --> f : ∀ J ≤ I, form S (D I) (D J) - up_E * ∫ (x : Config 12), D I x * D J x = up_M I J
  have hs : ∑ J ∈ range I, (up_c I * form S (D I) (D J) * up_c J - up_E * (up_c I * (∫ x, D I x * D J x) * up_c J)) =
      up_c I * ∑ J ∈ range I, up_c J * up_M I J := by
    rw [mul_sum]
    --> ⊢ … = ∑ i ∈ range I, up_c I * (up_c i * up_M I i)
    exact sum_congr rfl fun J hJ => by rw [← f J (mem_range.1 hJ).le]; /-> J : ℕ;  hJ : J ∈ range I  ⊢ … - … = up_c I * (up_c J * (form S (D I) (D J) - up_E * ∫ (x : Config 12), D I x * D J x)) -/ ring
  rw [hs, ← f I le_rfl]
  --> ⊢ … + 2 * (up_c I * ∑ J ∈ range I, up_c J * up_M I J) = up_c I * (up_c I * (form S (D I) (D I) - up_E * ∫ (x : Config 12), D I x * D I x) + …)
  ring
end Upper
end
end

-- Module Main
theorem Facts.Pot (h : _root_.Facts) : Pot.Facts :=
  ⟨h.1, h.2.1, h.2.2.1, trivial⟩
theorem Facts.OneBody (h : _root_.Facts) : OneBody.Facts := …  -- left out, as it's much like another proof
theorem Facts.PairW (h : _root_.Facts) : PairW.Facts :=
  ⟨h.2.2.2.2.2.2.2.2.2.2.2.2.2.1, h.2.2.2.2.2.2.2.2.2.2.2.2.2.2.1, h.2.2.2.2.2.2.2.2.2.2.2.2.2.2.2.1, h.2.2.2.2.2.2.2.2.2.2.2.2.2.2.2.2.1, h.2.2.2.2.2.2.2.2.2.2.2.2.2.2.2.2.2.1, trivial⟩
theorem Facts.Many (h : _root_.Facts) : Many.Facts := …  -- left out, as it's much like another proof
theorem Facts.Lower (h : _root_.Facts) : Lower.Facts := …  -- left out, as it's much like another proof
theorem Facts.Upper (h : _root_.Facts) : Upper.Facts :=
  ⟨h.2.2.2.2.2.2.2.2.2.2.2.2.2.2.2.2.2.2.2.2.2.2.2.2.2.2.2.2.1, h.2.2.2.2.2.2.2.2.2.2.2.2.2.2.2.2.2.2.2.2.2.2.2.2.2.2.2.2.2.1, h.2.2.2.2.2.2.2.2.2.2.2.2.2.2.2.2.2.2.2.2.2.2.2.2.2.2.2.2.2.2.1, trivial⟩
section
theorem main : Facts → Claim (3.9574100) ∧ ¬Claim (4.1130811) := by
  intro h
  --> h : Facts
  refine ⟨?_, ?_⟩
  --> ⊢ Claim 3.9574100
  · refine (Upper.regular.le_groundEnergy_iff).2 fun ψ hψ hP => ?_
    --> ψ : (Fin 12 → Space) → ℝ;  hψ : QM.Test ψ;  hP : Upper.S.Allowed ψ
    --> ⊢ 3.9574100 * ∫ (x : Fin 12 → Space), ψ x ^ 2 ≤ Upper.S.energy ψ
    refine le_trans (mul_le_mul_of_nonneg_right ?_ (MeasureTheory.integral_nonneg fun _ => sq_nonneg _))
      (Lower.bound h.OneBody h.PairW h.Many h.Pot h.Lower hψ hP)
    --> ⊢ 3.9574100 ≤ Numerics.lo_E
    exact h.Lower.2.2.2.2.2.1
  --> ⊢ ¬Claim 4.1130811
  · exact not_le.2 (lt_of_lt_of_le (Upper.bound h.Upper) (by norm_num [Numerics.up_E]))
end
```
